# The imaginary cubic oscillator: bounds proved in Lean

## Problem

I want a rigorous lower bound on the real part of every eigenvalue of the PT-symmetric cubic oscillator, H = −d²/dx² + i(x³ + hx) on the real line, at h = −1. It is the one-dimensional version of the field theory of the Yang–Lee edge singularity. H isn't Hermitian, yet its lowest eigenvalues are real until h falls to about −2.61, where the first two merge and become a complex pair. The known value of the least real part, from my own numerical solution, is 0.699959920799.

## Result

The exact value is 0.699959920798673661972446161608171664428829017661433170126215515839813982869076… The proved lower and upper bounds agree to 518400 decimal places. The bounds differ by 2.6e-518401 of the upper one. The known value quoted above is only approximate.

## The claim in Lean 4

```lean
import Mathlib

/-- The strength of the imaginary uniform field. -/
noncomputable def field : ℝ := -1

/-- `E` is an eigenvalue of the Hamiltonian, with a smooth and rapidly decaying eigenfunction. -/
def IsEigenvalue (E : ℂ) : Prop :=
  ∃ ψ : SchwartzMap ℝ ℂ, ψ ≠ 0 ∧
    ∀ x : ℝ, -deriv (deriv ψ) x + Complex.I * (x ^ 3 + field * x) * ψ x = E * ψ x

/-- Every eigenvalue has a real part of at least `bound`. -/
def Claim (bound : ℝ) : Prop :=
  ∀ E, IsEigenvalue E → bound ≤ E.re
```

## Numerical facts

These assertions were checked in ball arithmetic. The proof assumes them, as the proposition `Facts` about exact real numbers, with their definitions in the namespace `Numerics`. A body of `...` stands for an array in the certificate.

```python
bits = 16384
# Written by solver/run.sh. solver/README.md explains the argument.

# ---- The field h, and a scale sg that makes hs = sg^2 h a whole number.
sg = real(1)
hs = real(-1)
h = hs / sg ** 2

# ---- Exact numbers of 64 nw bits ("chunks") from the data.
def nw() -> Nat: ...
def word(n: Nat, u: Nat) -> Nat: ...
def sign(n: Nat) -> Nat: ...

@table(260)
def big(u: Nat) -> Real:
    return real(2) ** (64 * u)

@table(260)
def small(u: Nat) -> Real:
    return 1 / big(u)

def chunk(n: Nat) -> Real:
    return (1 - 2 * real(sign(n))) * sum(word(n, u) * big(u) for u in range(nw()))

def fixed(n: Nat) -> Real:
    return chunk(n) * small(nw() - 8)

# ---- A long number is the sum of nT chunks times the powers of t = tr + i ti, where t^per = tau is real.
def per() -> Nat: ...
nL = 299
wbits = 6784
nT = nL * per()
theta = 1 / real(2) ** (wbits // per())
tr = theta if per() == 1 else 0
ti = 0 if per() == 1 else theta

@table(nT + 1, 2)
def tp(n: Nat, r: Nat) -> Real:
    return (real(1) if r == 0 else 0) if n == 0 else (tp(n - 1, 0) * tr - tp(n - 1, 1) * ti if r == 0 else tp(n - 1, 0) * ti + tp(n - 1, 1) * tr)

tau = tp(per(), 0)
assert tp(per(), 1) == 0 and abs(tr) + abs(ti) <= theta and theta <= 1 and 1 <= sg

# ---- The approximate eigenvalue Er + i Ei. Its real part is written out, so that Lean can read it.
def lit(c: Nat) -> Real:
    return ((((((((real(0) if c < 1 else
real(107786348076564700360753…(2043 characters))) if c < 2 else
(real(303147911314898985619454…(2042 characters)) if c < 3 else
real(771269769919928518399456…(2042 characters)))) if c < 4 else
((real(142994194368374016424903…(2043 characters)) if c < 5 else
# Left out here: 3 repetitive lines.

real(698851990273148384488360…(2041 characters)))))) if c < 9 else
(((real(767142346579299868504482…(2042 characters)) if c < 10 else
# Left out here: 7 repetitive lines.

real(428943750923019795956801…(2042 characters))))))) if c < 18 else
((((real(643029954184849777168577…(2042 characters)) if c < 19 else
# Left out here: 12 repetitive lines.

real(853207172160668018796312…(2041 characters))))) if c < 32 else
# Left out here: 4 repetitive lines.

real(119749067533803258191022…(2043 characters)))))))) if c < 37 else
(((((real(592058882640738531469898…(2042 characters)) if c < 38 else
# Left out here: 35 repetitive lines.

real(918297082328136176555029…(2042 characters))))))))) if c < 74 else
((((((real(144514976993908112297586…(2043 characters)) if c < 75 else
# Left out here: 73 repetitive lines.

real(350875084678453626868122…(2042 characters)))))))))) if c < 149 else
(((((((real(117610487674060878775225…(2043 characters)) if c < 150 else
# Left out here: 148 repetitive lines.

real(118613133743622197697177…(2043 characters)))))))))))

@table(nT)
def ech(c: Nat) -> Real:
    return chunk(c) if c < nT else 0

assert all(sum(ech(c * per() + r) * tp(c * per() + r, 0) for r in range(per())) == lit(c) / (real(2) ** wbits) ** c for c in range(nL))
Er = sum(ech(c) * tp(c, 0) for c in range(nT))
Ei = sum(ech(c) * tp(c, 1) for c in range(nT))

# ---- 1. An eigenvalue with real part below Er has modulus at most rho.
def rho() -> Real: ...
def beta() -> Real: ...
def ag() -> Real: ...
def ac() -> Real: ...
def ak() -> Real: ...
def az() -> Real: ...
ah = h - 3 * ag() ** 2
ae = ac() - ag() ** 3 + h * ag() - Er - (ak() / beta()) ** 2 / 4 - 1 / 100

def gram(i: Nat, j: Nat) -> Real:
    return (
        (beta() * ae if j == 0 else -beta() * ak() - ac() * ah if j == 1 else az()) if i == 0 else
        (0 if j == 0 else 3 * ag() * beta() + ak() * ah - az() if j == 1 else -ac()) if i == 1 else
        (ak() if j == 2 else 0))

assert 0 < beta() and 0 < ag() and ak() ** 2 <= 12 * ag() * ae and psd(3, lambda i, j: gram(i, j))
assert 0 <= Er and 0 <= Ei and Er + Ei + 1 <= rho() and Er ** 2 + beta() ** 2 <= rho() ** 2

# ---- 2. Constants for the growth and the decay of solutions.
def x1() -> Nat: ...

def rate(i: Nat) -> Real:
    return sqrt((real(i) + 1) ** 3 + abs(h) * (real(i) + 1) + rho())

def growth(n: Nat) -> Real:
    return prod(rate(i) * exp(rate(i)) for i in range(n))

assert 0 <= real(x1()) ** 2 + h and 2 * rho() + 2 <= real(x1()) ** 3 + h * x1()
CC = 2 * growth(x1()) * exp(x1())

# ---- 3. A polynomial in x and E that nearly solves the equation up to x = X, for all |E| <= rho.
def nN() -> Nat: ...
def nK() -> Nat: ...
def nQ() -> Nat: ...
def nZ() -> Nat: ...
def XX() -> Real: ...
def atC() -> Nat: ...
def atQ() -> Nat: ...
def atZ() -> Nat: ...
nP = nQ() + (nK() + nK()) + (3 * nZ() + 3)

@table(nP)
def rp(k: Nat) -> Real:
    return rho() ** k

@table(nN(), 2)
def xp(n: Nat, r: Nat) -> Real:
    return (real(1) if r == 0 else 0) if n == 0 else (xp(n - 1, 0) * 0 - xp(n - 1, 1) * XX() if r == 0 else xp(n - 1, 0) * XX() + xp(n - 1, 1) * 0)

@table(2, nN(), nK())
def taylor(r: Nat, n: Nat, k: Nat) -> Real:
    return fixed(atC() + (2 * r + n) * nK() + k) / rp(k) if n < 2 else (
        (0 if n < 5 else taylor(r, n - 5, k)) - hs * (0 if n < 3 else taylor(r, n - 3, k)) / sg ** 2
        + (0 if k < 1 else taylor(r, n - 2, k - 1))) / (n * (n - 1))

def co(r: Nat, n: Nat, k: Nat) -> Real:
    return taylor(r, n, k) if n < nN() and k < nK() else 0

def dco(r: Nat, n: Nat, k: Nat) -> Real:
    return (real(n) + 1) * co(r, n + 1, k)

def res(r: Nat, n: Nat, k: Nat) -> Real:
    return ((real(n) + 1) * dco(r, n + 1, k) - (0 if n < 3 else co(r, n - 3, k))
            + h * (0 if n < 1 else co(r, n - 1, k)) - (0 if k < 1 else co(r, n, k - 1)))

def resid(r: Nat) -> Real:
    return sum(sum(abs(res(r, n, k)) * rp(k) for k in range(nK() + 1)) * XX() ** n for n in range(nN() + 3))

end0 = sum((abs(sum(co(0, n, k) * xp(n, 0) - co(1, n, k) * xp(n, 1) for n in range(nN())))
            + abs(sum(co(0, n, k) * xp(n, 1) + co(1, n, k) * xp(n, 0) for n in range(nN())))) * rp(k) for k in range(nK()))
end1 = sum((abs(sum(dco(0, n, k) * xp(n, 0) - dco(1, n, k) * xp(n, 1) for n in range(nN())))
            + abs(sum(dco(0, n, k) * xp(n, 1) + dco(1, n, k) * xp(n, 0) for n in range(nN())))) * rp(k) for k in range(nK()))
epsB = (1 + CC * (XX() ** 3 + abs(h) * XX() + rho()) * XX()) * end0 + CC * end1 + CC * (resid(0) + resid(1)) * XX()

def conorm(r: Nat, n: Nat) -> Real:
    return sum(abs(co(r, n, k)) * rp(k) for k in range(nK()))

PB = conorm(0, 0) + conorm(1, 0) + conorm(0, 1) + conorm(1, 1)

# Its Wronskian, times a polynomial, is nearly a product over the approximate eigenvalues.
@table(nP)
def wron(k: Nat) -> Real:
    return sum(co(1, 0, i) * co(0, 1, k - i) for i in range(k + 1)) - sum(co(0, 0, i) * co(1, 1, k - i) for i in range(k + 1))

@table(nP)
def cofactor(k: Nat) -> Real:
    return fixed(atQ() + k) / rp(k) if k < nQ() else 0

@table(nZ(), 2)
def root(j: Nat, r: Nat) -> Real:
    return fixed(atZ() + 2 * j + r)

def quad(a: Real, b: Real, c: Real, k: Nat) -> Real:
    return a if k == 0 else b if k == 1 else c if k == 2 else 0

@table(nZ() + 1, nP)
def product(j: Nat, k: Nat) -> Real:
    return (quad(-Er, 1, 0, k) if Ei == 0 else quad(Er ** 2 + Ei ** 2, -2 * Er, 1, k)) if j == 0 else sum(
        product(j - 1, i) * quad(root(j - 1, 0) ** 2 + root(j - 1, 1) ** 2, -2 * root(j - 1, 0), 1, k - i) for i in range(k + 1))

ell = (1 if Ei == 0 else Ei) * prod((root(j, 0) - Er) ** 2 for j in range(nZ()))
QN = sum(abs(cofactor(k)) * rp(k) for k in range(nQ()))
errQ = sum(abs(sum(cofactor(i) * wron(k - i) for i in range(k + 1)) - product(nZ(), k)) * rp(k) for k in range(nP))
KK = 2 * QN * PB ** 2 / ell
epsG = (QN * (2 * PB * epsB + epsB ** 2) + errQ) / ell
RR = 1 / (4 * CC ** 2)
slope0 = 1 / (8 * KK)
rr = slope0 * RR ** 2 / 32
assert 0 <= XX() and all(Er <= root(j, 0) for j in range(nZ())) and 0 < ell
assert 0 < KK and 0 < rr and rr < RR and RR <= 1 and show(epsG) <= show(rr) / 2

# ---- 4. Bounds on the moments of a decaying solution along the line Im x = -gam, with weight exp(-aa x^2).
def gam() -> Real: ...
def aa() -> Real: ...
def n0() -> Nat: ...
def mm() -> Nat: ...
def nS() -> Nat: ...
def nG() -> Nat: ...
def grid(k: Nat) -> Real: ...
def decay(j: Nat) -> Nat: ...
def peak(j: Nat) -> Real: ...
nU = 105
nJ = nS() * nU
gh = h - 3 * gam() ** 2

# The flux -Re((1 - i tilt) psi' conj psi) falls at the rate 2 k or more beyond grid(k).
def tc() -> Real: ...
def tk() -> Real: ...
def td() -> Real: ...

def tilt(t: Real) -> Real:
    return tc() - tk() / (t + td())

def need(k: Nat, T: Real) -> Real:
    return 1 + real(k) ** 2 + (k * T + tk() / td() ** 2 / 2) ** 2 + T * Ei - (3 * gam() * grid(k) ** 2 - gam() ** 3 + h * gam() - Er)

@table(nG())
def needs(k: Nat) -> Real:
    return need(k, max(abs(tilt(grid(k))), abs(tilt(grid(k + 1)))))

G0 = (1 + tilt(grid(0)) ** 2) * growth(n0())

@table(nG())
def action(k: Nat) -> Real:
    return 0 if k == 0 else action(k - 1) + grid(k)

assert (0 <= gam() and 0 <= aa() and grid(0) ** 2 + gam() ** 2 <= real(n0()) ** 2 and 0 <= tk() and 0 < td() and 0 <= grid(0)
        and 0 <= tilt(grid(nG())) and 0 <= grid(nG()) ** 2 + gh and need(nG(), tc()) <= tilt(grid(nG())) * (grid(nG()) * (grid(nG()) ** 2 + gh)))
assert all(grid(k) <= grid(k + 1) and all(needs(k) <= tilt(grid(k + a)) * (grid(k + b) * (grid(k + c) ** 2 + gh))
                                          for a in range(2) for b in range(2) for c in range(2)) for k in range(nG()))
assert all(decay(j) < nG() and 1 <= peak(j) and (real(j * mm()) + 2) / peak(j) + 1 <= 2 * aa() * peak(j) + decay(j) for j in range(nJ + 1))

@table(nJ + 1)
def sb(j: Nat) -> Real:
    return sg ** 5 * (real(j * mm()) + 2) ** 2 * (G0 * (sg * peak(j)) ** (j * mm() + 2) * exp(action(decay(j)) + aa() * peak(j) ** 2 + 2 - real(j * mm())))

# ---- 5. The matrix of mm steps of the moments' recursion from n = mm (x + j0), as a polynomial in x and E.
def j0() -> Nat: ...
k2 = sg * (4 * aa() ** 2 - 3 * gam())
k1 = hs - 3 * sg ** 2 * gam() ** 2
k0 = sg ** 3 * (2 * aa() - gam() ** 3) + sg * hs * gam()
kn = 4 * aa() * sg ** 3
s3 = sg ** 3
s5 = sg ** 5
nb = real(mm()) * j0()
nD = (2 * mm() + 8) // 5 + 1
nE = (2 * mm() + 8) // 6 + 1

@table(mm() + 5)
def w0(k: Nat) -> Real:
    return s5 * (nb + k - 3) * (nb + k - 4)

@table(mm() + 5)
def w1(k: Nat) -> Real:
    return s5 * mm() * (2 * (nb + k) - 7)

w2 = s5 * mm() * mm()

@table(mm() + 5)
def w3(k: Nat) -> Real:
    return k0 + kn * (nb + k - 3)

w4 = kn * mm()

def twice(k: Nat, a: Real, b: Real, c: Real) -> Real:
    return w0(k) * a + w1(k) * b + w2 * c

@table(5, mm() + 3, nD, nE)
def green(l: Nat, k: Nat, d: Nat, e: Nat) -> Real:
    return 0 if 2 * k < 5 * d + 6 * e else (
        ((real(1) if l == k else 0) if d == 0 and e == 0 else 0) if k < 5 else
        twice(k, green(l, k - 5, d, e), 0 if d < 1 else green(l, k - 5, d - 1, e), 0 if d < 2 else green(l, k - 5, d - 2, e))) + (
        0 if k < 3 else
        k2 * green(l, k - 1, d, e) + k1 * green(l, k - 2, d, e) + w3(k) * green(l, k - 3, d, e)
        + w4 * (0 if d < 1 else green(l, k - 3, d - 1, e)) - s3 * (0 if e < 1 else green(l, k - 3, d, e - 1)))

def block(i: Nat, l: Nat, d: Nat, e: Nat) -> Real:
    return green(l, mm() + i, d, e) if i < 3 else twice(
        mm() + i, green(l, mm() + i - 5, d, e), 0 if d < 1 else green(l, mm() + i - 5, d - 1, e), 0 if d < 2 else green(l, mm() + i - 5, d - 2, e))

@table(5, 5, nD, nE)
def blk(i: Nat, l: Nat, d: Nat, e: Nat) -> Real:
    return block(i, l, d, e)

# Remainders, for carrying between chunks. The proof holds whatever `remainder` returns.
@table(64)
def bit(k: Nat) -> Nat:
    return 2 ** k

def search(x: Real, lo: Nat, width: Nat) -> Nat:
    return lo if width == 0 else search(x, lo if x < lo + width else lo + width, width // 2)

def strip(x: Real) -> Real:
    return x - search(x, 0, 9223372036854775808)

def frac(x: Real, k: Nat) -> Real:
    return x if k == 0 else frac(strip(x * big(1)), k - 1)

def words(x: Real, lo: Nat, k: Nat) -> Nat:
    return lo if k == 0 else words(x, lo if x < big(lo + bit(k - 1) - 1) else lo + bit(k - 1), k - 1)

def low(x: Real) -> Real:
    return frac(x * small(words(x, 0, 8)), words(x, 0, 8))

def remainder(x: Real, n: Nat) -> Real:
    return (low(x * small(n)) if 0 <= x else -low(-x * small(n))) * big(n)

def cut(x: Real, n: Nat, c: Nat) -> Real:
    return x if c < n * per() or nT <= c else remainder(x, n * nw())

def mix(v: Real, u1: Real, v1: Real, z2: Real, u2: Real) -> Real:
    return v + tau * (u1 - v1) + tau ** 2 * (z2 - u2)

# Row 4 e is E^e. The rows between are a product and its two remainders.
@table(4 * nE, nT + 2 * per())
def pw(n: Nat, c: Nat) -> Real:
    return (0 if nT <= c else (real(1) if c == 0 else 0) if n == 0 else
            sum(pw(n - 1, i) * ech(c - i) for i in range(c + 1)) if n % 4 == 1 else
            cut(pw(n - 1, c), 2, c) if n % 4 == 2 else cut(pw(n - 1, c), 1, c) if n % 4 == 3 else
            mix(pw(n - 1, c), pw(n - 2, c + per()), pw(n - 1, c + per()), pw(n - 3, c + 2 * per()), pw(n - 2, c + 2 * per())))

enorm = sum(abs(ech(c)) for c in range(nT))

@table(nE)
def pwerr(e: Nat) -> Real:
    return 0 if e == 0 else pwerr(e - 1) * rho() + sum(abs(pw(4 * (e - 1), c)) for c in range(nT)) * enorm * theta ** nT

@table(5, 5, nT + per(), nD)
def raw(i: Nat, l: Nat, c: Nat, d: Nat) -> Real:
    return sum(blk(i, l, d, e) * pw(4 * e, c) for e in range(nE))

@table(5, 5, nT + per(), nD)
def carry(i: Nat, l: Nat, c: Nat, d: Nat) -> Real:
    return raw(i, l, c, d) - cut(raw(i, l, c, d), 1, c)

@table(5, 5, nT, nD)
def coef(i: Nat, l: Nat, c: Nat, d: Nat) -> Real:
    return raw(i, l, c, d) - carry(i, l, c, d) + tau * carry(i, l, c + per(), d)

def xmax() -> Real: ...
assert 5 <= mm() and 0 < nT and j0() <= xmax() and nJ <= j0() + xmax()
merr = sum(sum(abs(blk(i, l, d, e)) * pwerr(e) for e in range(nE)) * xmax() ** d for i in range(5) for l in range(5) for d in range(nD))
mnorm = sum(sum(abs(coef(i, l, c, d)) for c in range(nT)) * xmax() ** d for i in range(5) for l in range(5) for d in range(nD))

def horner(i: Nat, l: Nat, c: Nat, x: Real, d: Nat, n: Nat) -> Real:
    return 0 if n == 0 else coef(i, l, c, d) + x * horner(i, l, c, x, d + 1, n - 1)

# ---- 6. Toom's multiplication, on groups of qq chunks.
def qq() -> Nat: ...
def atW() -> Nat: ...
nX = 2 * qq() - 1
den = chunk(atW())

@table(nX, nX)
def vand(x: Nat, c: Nat) -> Real:
    return (real(x) + 1 - qq()) ** c

@table(2 * qq(), nX)
def interp(c: Nat, x: Nat) -> Real:
    return chunk(atW() + 1 + c * nX + x)

assert 0 < qq() and 0 < den and all(sum(interp(c, x) * vand(x, k) for x in range(nX)) == (den if k == c else 0) for c in range(2 * qq()) for k in range(nX))

# ---- 7. The dual recursion, from each checkpoint down to the next.
def keep(j: Nat) -> Nat: ...
def pad(j: Nat) -> Nat: ...
def most(s: Nat) -> Nat: ...
def ckAt(s: Nat) -> Nat: ...
def ckLen(s: Nat) -> Nat: ...
def up(s: Nat) -> Nat: ...
def down() -> Nat: ...
assert all(keep(j) + pad(j) <= nT for j in range(nJ))
nY = nT + qq()
nW = nY + 2 * per()

@table(nS() + 1, 5, nY)
def ck(s: Nat, i: Nat, c: Nat) -> Real:
    return chunk(ckAt(s) + i * ckLen(s) + c) if c < nT and c < ckLen(s) else 0

def budget(s: Nat) -> Real:
    return (nS() + 1 - s) * real(2) ** up(s) / real(2) ** down()

def entry(j: Nat, i: Nat, l: Nat, c: Nat) -> Real:
    return horner(i, l, c, real(j) - j0(), 0, nD) if c < keep(j) else 0

def groups(j: Nat) -> Nat:
    return (keep(j) + qq() - 1) // qq()

def grp(j: Nat, c: Nat) -> Nat:
    return (c - pad(j)) // qq()

def points(j: Nat, c: Nat) -> Nat:
    return nX if pad(j) <= c and c < keep(j) + pad(j) else 0

def back(j: Nat, c: Nat, x: Nat, a: Real, b: Real) -> Real:
    return interp((c - pad(j)) % qq(), x) * a + (0 if grp(j, c) == 0 else interp((c - pad(j)) % qq() + qq(), x) * b)

def err(j: Nat, r: Real, n: Real) -> Real:
    return theta ** pad(j) * (r + 5 * sb(j) * (merr + mnorm * theta ** keep(j)) * n)

def segment(s: Nat, j: Nat) -> Real:
    @table(5, 5, most(s) * qq(), nU)
    def M(i: Nat, l: Nat, c: Nat, k: Nat) -> Real:
        return entry(j + k, i, l, c)
    @table(nU, 5, 5, most(s), nX)
    def Me(k: Nat, i: Nat, l: Nat, g: Nat, x: Nat) -> Real:
        return sum(vand(x, c) * M(i, l, g * qq() + c, k) for c in range(qq()))
    def y105(i: Nat, c: Nat) -> Real:
        return ck(s + 1, i, c)
    r105 = budget(s + 1)
    @table(5, groups(j + 104), nX)
    def a104(i: Nat, g: Nat, x: Nat) -> Real:
        return sum(vand(x, c) * y105(i, g * qq() + c) for c in range(qq()))
    @table(5, nX, groups(j + 104))
    def b104(l: Nat, x: Nat, g: Nat) -> Real:
        return sum(Me(104, n % 5, l, n // 5, x) * a104(n % 5, g - n // 5, x) for n in range((g + 1) * 5))
    @table(5, nW)
    def z104(l: Nat, c: Nat) -> Real:
        return sum(back(j + 104, c, x, b104(l, x, grp(j + 104, c)), b104(l, x, grp(j + 104, c) - 1)) for x in range(points(j + 104, c))) / den
    @table(5, nW)
    def u104(l: Nat, c: Nat) -> Real:
        return cut(z104(l, c), 2, c)
    @table(5, nW)
    def v104(l: Nat, c: Nat) -> Real:
        return cut(u104(l, c), 1, c)
    @table(5, nY)
    def y104(l: Nat, c: Nat) -> Real:
        return mix(v104(l, c), u104(l, c + per()), v104(l, c + per()), z104(l, c + 2 * per()), u104(l, c + 2 * per()))
    r104 = err(j + 104, r105, sum(abs(y105(n % 5, n // 5)) for n in range(nT * 5)))
    @table(5, groups(j + 103), nX)
    def a103(i: Nat, g: Nat, x: Nat) -> Real:
        return sum(vand(x, c) * y104(i, g * qq() + c) for c in range(qq()))
    @table(5, nX, groups(j + 103))
    def b103(l: Nat, x: Nat, g: Nat) -> Real:
        return sum(Me(103, n % 5, l, n // 5, x) * a103(n % 5, g - n // 5, x) for n in range((g + 1) * 5))
    @table(5, nW)
    def z103(l: Nat, c: Nat) -> Real:
        return sum(back(j + 103, c, x, b103(l, x, grp(j + 103, c)), b103(l, x, grp(j + 103, c) - 1)) for x in range(points(j + 103, c))) / den
    @table(5, nW)
    def u103(l: Nat, c: Nat) -> Real:
        return cut(z103(l, c), 2, c)
    @table(5, nW)
    def v103(l: Nat, c: Nat) -> Real:
        return cut(u103(l, c), 1, c)
    @table(5, nY)
    def y103(l: Nat, c: Nat) -> Real:
        return mix(v103(l, c), u103(l, c + per()), v103(l, c + per()), z103(l, c + 2 * per()), u103(l, c + 2 * per()))
    r103 = err(j + 103, r104, sum(abs(y104(n % 5, n // 5)) for n in range(nT * 5)))
    @table(5, groups(j + 102), nX)
    def a102(i: Nat, g: Nat, x: Nat) -> Real:
        return sum(vand(x, c) * y103(i, g * qq() + c) for c in range(qq()))
    @table(5, nX, groups(j + 102))
    def b102(l: Nat, x: Nat, g: Nat) -> Real:
        return sum(Me(102, n % 5, l, n // 5, x) * a102(n % 5, g - n // 5, x) for n in range((g + 1) * 5))
    @table(5, nW)
    def z102(l: Nat, c: Nat) -> Real:
        return sum(back(j + 102, c, x, b102(l, x, grp(j + 102, c)), b102(l, x, grp(j + 102, c) - 1)) for x in range(points(j + 102, c))) / den
    @table(5, nW)
    def u102(l: Nat, c: Nat) -> Real:
        return cut(z102(l, c), 2, c)
    @table(5, nW)
    def v102(l: Nat, c: Nat) -> Real:
        return cut(u102(l, c), 1, c)
    @table(5, nY)
    def y102(l: Nat, c: Nat) -> Real:
        return mix(v102(l, c), u102(l, c + per()), v102(l, c + per()), z102(l, c + 2 * per()), u102(l, c + 2 * per()))
    r102 = err(j + 102, r103, sum(abs(y103(n % 5, n // 5)) for n in range(nT * 5)))
    @table(5, groups(j + 101), nX)
    def a101(i: Nat, g: Nat, x: Nat) -> Real:
        return sum(vand(x, c) * y102(i, g * qq() + c) for c in range(qq()))
    … (1934 more lines like those above)
    r0 = err(j + 0, r1, sum(abs(y1(n % 5, n // 5)) for n in range(nT * 5)))
    return r0 + sum(abs(sum((ck(s, n // 2, c) - y0(n // 2, c)) * tp(c, n % 2) for c in range(nT))) for n in range(10)) * sb(j)

assert sum(abs(sum(ck(nS(), n // 2, c) * tp(c, n % 2) for c in range(nT))) for n in range(10)) * sb(nJ) <= budget(nS())
assert all(ck(0, i, c) == 0 for i in range(3) for c in range(nT)) and 1 <= sum(ck(0, 3, c) * tp(c, 0) for c in range(nT))
eta = 8 * budget(0) * G0
dbits = 1722091
assert 3 * eta <= slope0 * rr and show(eta / slope0) <= 1 / real(2) ** dbits
# The two short loops leave the cores to the tables inside.
assert all(nS() <= 7 * a + b or segment(7 * a + b, (7 * a + b) * nU) <= budget(7 * a + b) for a in range(7) for b in range(7)) and nS() <= 49
```

The certificate's arrays, by value or by size: beta = 1.5; ag = 0.6125198009210969; ac = 5.4461770886303436; ak = 2.46631018274605; az = -6.229624423729631; rho = 1.75; x1 = 2; atC = 299; atQ = 607; atZ = 675; atW = 677; n0 = 102; nG = 7452; grid: 7453; decay: 3571; peak: 3571; tc = 0.689; tk = 128.977; td = 15.958; nw = 106; per = 1; word: 25680 × 106; sign: 25680; nN = 1073; nK = 77; nQ = 68; nZ = 1; XX = 10.0; gam = 101.0; aa = 10.5; mm = 512; nS = 34; j0 = 785; xmax = 2785.0; qq = 16; keep: 3570; pad: 3570; most = [19, 18, 17, 16, 16, 15, 14, 14, 13, 12, 12, 11, 10, 10, 9, 9, 9, 8, 8, 7, 7, 6, 6, 5, 5, 4, 4, 4, 3, 3, 2, 2, 2, 1]; ckAt: 35; ckLen: 35; up: 35; down = 1784327.

The calls to `show` printed:

```text
[1.790132304722212854952100e-30 +/- 3.22e-55]
[2.062439729128865155372849e-25 +/- 2.99e-50]
[3.126324113812279636296446e-518402 +/- 4.03e-518427]
```

## Proof

Comments that start with `-->` or `/->` are Lean's own output: what is new in the first goal and its hypotheses before the next tactic, apart from very long entries. In them, … is a subterm that hasn't changed since that goal or hypothesis was last shown.

```lean
/-! Entire solutions of the equation, and their growth. `s = -1` is the mirror image of `s = 1`. -/
noncomputable section
namespace PT
open Complex Filter Topology Set

def q (s : ℝ) (E z : ℂ) : ℂ := s * I * (z ^ 3 + field * z) - E

def Sol (s : ℝ) (E : ℂ) (f g : ℂ → ℂ) : Prop :=
  ∀ z, HasDerivAt f (g z) z ∧ HasDerivAt g (q s E z * f z) z

def SolR (Q F G : ℝ → ℂ) : Prop := ∀ t, HasDerivAt F (G t) t ∧ HasDerivAt G (Q t * F t) t

def nm (a b : ℂ) : ℝ := max ‖a‖ ‖b‖

lemma nm_left (a b : ℂ) : ‖a‖ ≤ nm a b := le_max_left _ _
lemma nm_right (a b : ℂ) : ‖b‖ ≤ nm a b := le_max_right _ _
lemma nm_nonneg (a b : ℂ) : 0 ≤ nm a b := (norm_nonneg _).trans (nm_left a b)
lemma nm_mul (c a b : ℂ) : nm (c * a) (c * b) = ‖c‖ * nm a b := by
  simp [nm, mul_max_of_nonneg]

variable {s : ℝ} {E : ℂ} {f g : ℂ → ℂ}

lemma Sol.horiz (h : Sol s E f g) (z : ℂ) :
    SolR (fun t => q s E (t + z)) (fun t => f (t + z)) (fun t => g (t + z)) := fun t =>
  ⟨((h (t + z)).1.comp_add_const (t : ℂ) z).comp_ofReal, ((h (t + z)).2.comp_add_const (t : ℂ) z).comp_ofReal⟩

lemma Sol.real (h : Sol s E f g) : SolR (fun t => q s E t) (fun t => f t) (fun t => g t) := by
  simpa using h.horiz 0

lemma Sol.smul (h : Sol s E f g) (c : ℂ) : Sol s E (fun z => c * f z) (fun z => c * g z) := fun z =>
  ⟨(h z).1.const_mul c, ((h z).2.const_mul c).congr_deriv (by ring)⟩

lemma Sol.add {f' g' : ℂ → ℂ} (h : Sol s E f g) (h' : Sol s E f' g') :
    Sol s E (fun z => f z + f' z) (fun z => g z + g' z) := fun z =>
  ⟨(h z).1.add (h' z).1, ((h z).2.add (h' z).2).congr_deriv (by ring)⟩

lemma Sol.mirror (h : Sol s E f g) : Sol (-s) E (fun z => f (-z)) (fun z => -g (-z)) := fun z =>
  ⟨((h (-z)).1.comp z (hasDerivAt_neg z)).congr_deriv (by ring),
   ((h (-z)).2.comp z (hasDerivAt_neg z)).neg.congr_deriv (by simp only [q]; push_cast; /-> ⊢ -((↑s * I * ((-z) ^ 3 + ↑field * -z) - E) * f (-z) * -1) = (-↑s * I * (z ^ 3 + ↑field * z) - E) * f (-z) -/ ring)⟩

lemma Sol.wronskian {f' g' : ℂ → ℂ} (h : Sol s E f g) (h' : Sol s E f' g') (z : ℂ) :
    f z * g' z - g z * f' z = f 0 * g' 0 - g 0 * f' 0 := by
  have d : ∀ z, HasDerivAt (fun z => f z * g' z - g z * f' z) 0 z := fun z =>
    (((h z).1.mul (h' z).2).sub ((h z).2.mul (h' z).1)).congr_deriv (by ring)
  exact is_const_of_deriv_eq_zero (fun z => (d z).differentiableAt) (fun z => (d z).deriv) z 0

lemma SolR.wronskian {Q F G F' G' : ℝ → ℂ} (h : SolR Q F G) (h' : SolR Q F' G') (z : ℝ) :
    F z * G' z - G z * F' z = F 0 * G' 0 - G 0 * F' 0 := by
  have d : ∀ z, HasDerivAt (fun z => F z * G' z - G z * F' z) 0 z := fun z =>
    (((h z).1.mul (h' z).2).sub ((h z).2.mul (h' z).1)).congr_deriv (by ring)
  exact is_const_of_deriv_eq_zero (fun z => (d z).differentiableAt) (fun z => (d z).deriv) z 0

lemma norm_q (hs : |s| = 1) {z : ℂ} {R r : ℝ} (hz : ‖z‖ ≤ R) (hE : ‖E‖ ≤ r) :
    ‖q s E z‖ ≤ R ^ 3 + |field| * R + r := by
  refine (norm_sub_le _ _).trans (add_le_add ?_ hE)
  --> ⊢ ‖↑s * I * (z ^ 3 + ↑field * z)‖ ≤ R ^ 3 + |field| * R
  simp only [norm_mul, norm_real, Real.norm_eq_abs, hs, norm_I, one_mul]
  --> ⊢ ‖z ^ 3 + ↑field * z‖ ≤ R ^ 3 + |field| * R
  refine (norm_add_le _ _).trans ?_
  --> ⊢ ‖z ^ 3‖ + ‖↑field * z‖ ≤ R ^ 3 + |field| * R
  simp only [norm_mul, norm_real, Real.norm_eq_abs, norm_pow]
  --> ⊢ ‖z‖ ^ 3 + |field| * ‖z‖ ≤ R ^ 3 + |field| * R
  gcongr

lemma Sol.gronwall (h : Sol s E f g) (hs : |s| = 1) {z z' : ℂ} {R k : ℝ} (hz : ‖z‖ ≤ R) (hz' : ‖z'‖ ≤ R)
    (hk : 1 ≤ k) (hq : R ^ 3 + |field| * R + ‖E‖ ≤ k ^ 2) :
    nm (f z') (g z') ≤ k * Real.exp (k * ‖z' - z‖) * nm (f z) (g z) := by
  have k0 : 0 ≤ k := by linarith
  set p : ℝ → ℂ := fun t => z + t • (z' - z) with hp
  have dp : ∀ t, HasDerivAt p (z' - z) t := fun t =>
    (((hasDerivAt_id t).smul_const (z' - z)).const_add z).congr_deriv (by simp)
  have d : ∀ t, HasDerivAt (fun t => ((k : ℂ) * f (p t), g (p t)))
      (k * (g (p t) * (z' - z)), q s E (p t) * f (p t) * (z' - z)) t := fun t =>
    (((h (p t)).1.comp t (dp t)).const_mul (k : ℂ)).prodMk ((h (p t)).2.comp t (dp t))
  have := norm_le_gronwallBound_of_norm_deriv_right_le (a := 0) (b := 1) (δ := k * nm (f z) (g z))
    (K := k * ‖z' - z‖) (ε := 0) (fun t _ => (d t).continuousAt.continuousWithinAt)
    (fun t _ => (d t).hasDerivWithinAt) ?_ ?_ 1 (by simp)
  --> this : ‖(↑k * f (p 1), g (p 1))‖ ≤ gronwallBound (k * nm (f z) (g z)) (k * ‖z' - z‖) 0 (1 - 0)
  · simp only [hp, gronwallBound_ε0, one_smul, add_sub_cancel, Prod.norm_mk, norm_mul, norm_real,
      Real.norm_of_nonneg k0, sub_zero, mul_one, max_le_iff] at this
    --> this : k * ‖f z'‖ ≤ k * nm (f z) (g z) * Real.exp (k * ‖z' - z‖) ∧ ‖g z'‖ ≤ k * nm (f z) (g z) * Real.exp (k * ‖z' - z‖)
    apply max_le <;> nlinarith [norm_nonneg (f z')]
  --> ⊢ ‖(↑k * f (p 0), g (p 0))‖ ≤ k * nm (f z) (g z)
  · simp only [hp, zero_smul, add_zero, Prod.norm_mk, norm_mul, norm_real, Real.norm_of_nonneg k0]
    --> ⊢ max (k * ‖f z‖) ‖g z‖ ≤ k * nm (f z) (g z)
    apply max_le <;> nlinarith [nm_left (f z) (g z), nm_right (f z) (g z), nm_nonneg (f z) (g z)]
  --> ⊢ ∀ x ∈ Ico 0 1, ‖(↑k * (g (p x) * (z' - z)), q s E (p x) * f (p x) * (z' - z))‖ ≤ k * ‖z' - z‖ * ‖(↑k * f (p x), g (p x))‖ + 0
  · intro t ht
    --> t : ℝ;  ht : t ∈ Ico 0 1
    --> ⊢ ‖(↑k * (g (p t) * (z' - z)), q s E (p t) * f (p t) * (z' - z))‖ ≤ k * ‖z' - z‖ * ‖(↑k * f (p t), g (p t))‖ + 0
    have hpt : ‖p t‖ ≤ R := mem_closedBall_zero_iff.1 <|
      (convex_closedBall (0 : ℂ) R).add_smul_sub_mem (by simpa) (by simpa) ⟨ht.1, ht.2.le⟩
    have hq' := (norm_q (E := E) hs hpt le_rfl).trans hq
    --> hq' : ‖q s E (p t)‖ ≤ k ^ 2
    simp only [Prod.norm_mk, norm_mul, norm_real, Real.norm_of_nonneg k0, add_zero]
    --> ⊢ max (k * (‖g (p t)‖ * ‖z' - z‖)) (‖q s E (p t)‖ * ‖f (p t)‖ * ‖z' - z‖) ≤ k * ‖z' - z‖ * max (k * ‖f (p t)‖) ‖g (p t)‖
    apply max_le
    --> ⊢ k * (‖g (p t)‖ * ‖z' - z‖) ≤ k * ‖z' - z‖ * max (k * ‖f (p t)‖) ‖g (p t)‖
    · calc _ = k * ‖z' - z‖ * ‖g (p t)‖ := by ring
        _ ≤ _ := by gcongr; /-> ⊢ ‖g (p t)‖ ≤ max (k * ‖f (p t)‖) ‖g (p t)‖ -/ exact le_max_right _ _
    --> ⊢ ‖q s E (p t)‖ * ‖f (p t)‖ * ‖z' - z‖ ≤ k * ‖z' - z‖ * max (k * ‖f (p t)‖) ‖g (p t)‖
    · calc _ ≤ k ^ 2 * ‖f (p t)‖ * ‖z' - z‖ := by gcongr
        _ = k * ‖z' - z‖ * (k * ‖f (p t)‖) := by ring
        _ ≤ _ := by gcongr; /-> ⊢ k * ‖f (p t)‖ ≤ max (k * ‖f (p t)‖) ‖g (p t)‖ -/ exact le_max_left _ _

lemma one_le_rate (hr : 0 ≤ Numerics.rho) (n : ℕ) : 1 ≤ Numerics.rate n := by
  refine Real.one_le_sqrt.2 ?_
  --> ⊢ 1 ≤ (↑n + 1) ^ 3 + |Numerics.h| * (↑n + 1) + Numerics.rho
  have : (1 : ℝ) ≤ (n + 1) ^ 3 := one_le_pow₀ (by simp)
  have : 0 ≤ |Numerics.h| * (n + 1) := by positivity
  linarith

lemma one_le_growth (hr : 0 ≤ Numerics.rho) (n : ℕ) : 1 ≤ Numerics.growth n :=
  Finset.one_le_prod fun i _ => one_le_mul_of_one_le_of_one_le (one_le_rate hr i)
    (Real.one_le_exp (by linarith [one_le_rate hr i]))

lemma h_eq : Numerics.h = field := by
  norm_num [Numerics.h, Numerics.hs, Numerics.sg, field]

lemma Sol.growth (h : Sol s E f g) (hs : |s| = 1) (hE : ‖E‖ ≤ Numerics.rho) (n : ℕ) :
    ∀ z : ℂ, ‖z‖ ≤ n → nm (f z) (g z) ≤ Numerics.growth n * nm (f 0) (g 0) := by
  have hr := (norm_nonneg E).trans hE
  --> hr : 0 ≤ Numerics.rho
  induction n with
  --> ⊢ ∀ (z : ℂ), ‖z‖ ≤ ↑0 → nm (f z) (g z) ≤ Numerics.growth 0 * nm (f 0) (g 0)
  | zero => intro z hz; simp at hz; /-> z : ℂ;  hz : z = 0 -/ simp [hz, Numerics.growth]
  | succ n ih =>
    --> ih : ∀ (z : ℂ), ‖z‖ ≤ ↑n → nm (f z) (g z) ≤ Numerics.growth n * nm (f 0) (g 0)
    --> ⊢ ∀ (z : ℂ), ‖z‖ ≤ ↑(n + 1) → nm (f z) (g z) ≤ Numerics.growth (n + 1) * nm (f 0) (g 0)
    intro z hz
    --> z : ℂ;  hz : ‖z‖ ≤ ↑(n + 1)
    push_cast at hz
    --> hz : ‖z‖ ≤ ↑n + 1
    obtain ⟨w, rfl⟩ : ∃ w : ℂ, z = ((n + 1 : ℕ) : ℂ) * w :=
      ⟨z / (n + 1 : ℕ), (mul_div_cancel₀ _ (by norm_cast)).symm⟩
    --> ⊢ nm (f (↑(n + 1) * w)) (g (↑(n + 1) * w)) ≤ Numerics.growth (n + 1) * nm (f 0) (g 0)
    have hw : ‖w‖ ≤ 1 := by
      rw [norm_mul, Complex.norm_natCast] at hz; push_cast at hz
      --> hz : (↑n + 1) * ‖w‖ ≤ ↑n + 1
      nlinarith [n.cast_nonneg (α := ℝ)]
    have h1 : ‖n * w‖ ≤ n := by simpa using mul_le_of_le_one_right n.cast_nonneg hw
    have k1 := one_le_rate hr n
    --> k1 : 1 ≤ Numerics.rate n
    have := h.gronwall hs (z := n * w) (R := n + 1) (by linarith) hz k1 (by
      --> ⊢ (↑n + 1) ^ 3 + |field| * (↑n + 1) + ‖E‖ ≤ Numerics.rate n ^ 2
      rw [Numerics.rate, Real.sq_sqrt (by positivity), h_eq]; /-> ⊢ (↑n + 1) ^ 3 + |field| * (↑n + 1) + ‖E‖ ≤ (↑n + 1) ^ 3 + |field| * (↑n + 1) + Numerics.rho -/ linarith)
    --> this : nm (f (↑(n + 1) * w)) (g (↑(n + 1) * w)) ≤ Numerics.rate n * Real.exp (Numerics.rate n * ‖↑(n + 1) * w - ↑n * w‖) * nm (f (↑n * w)) (g (↑n * w))
    rw [show ((n + 1 : ℕ) : ℂ) * w - n * w = w by push_cast; ring] at this
    --> this : … ≤ Numerics.rate n * Real.exp (Numerics.rate n * ‖w‖) * nm (f (↑n * w)) (g (↑n * w))
    have h0 := nm_nonneg (f (n * w)) (g (n * w))
    --> h0 : 0 ≤ nm (f (↑n * w)) (g (↑n * w))
    calc _ ≤ _ := this
      _ ≤ Numerics.rate n * Real.exp (Numerics.rate n * 1) * (Numerics.growth n * nm (f 0) (g 0)) := by
        gcongr; /-> ⊢ nm (f (↑n * w)) (g (↑n * w)) ≤ Numerics.growth n * nm (f 0) (g 0) -/ exact ih _ h1
      _ = _ := by simp only [Numerics.growth, Finset.prod_range_succ, mul_one]; /-> ⊢ Numerics.rate n * Real.exp (Numerics.rate n) * ((∏ i ∈ Finset.range n, Numerics.rate i * Real.exp (Numerics.rate i)) * nm (f 0) (g 0)) = (∏ i ∈ Finset.range n, Numerics.rate i * Real.exp (Numerics.rate i)) * (Numerics.rate n * Real.exp (Numerics.rate n)) * nm (f 0) (g 0) -/ ring

/-! Power series. -/

def Ent (c : ℕ → ℂ) : Prop := ∀ R : ℝ, 1 ≤ R → ∃ M, ∀ n, ‖c n‖ * R ^ n ≤ M

def der (c : ℕ → ℂ) (n : ℕ) : ℂ := (n + 1) * c (n + 1)

def ser (c : ℕ → ℂ) (z : ℂ) : ℂ := ∑' n, c n * z ^ n

lemma ser_zero (c : ℕ → ℂ) : ser c 0 = c 0 := by
  rw [ser, tsum_eq_single 0] <;> simp +contextual

lemma term_le {c z : ℂ} {R M : ℝ} {n : ℕ} (h : ‖c‖ * (2 * R) ^ n ≤ M) (hz : ‖z‖ ≤ R) :
    ‖c * z ^ n‖ ≤ M * (1 / 2) ^ n := by
  rw [norm_mul, norm_pow]
  --> ⊢ ‖c‖ * ‖z‖ ^ n ≤ M * (1 / 2) ^ n
  calc _ ≤ ‖c‖ * (2 * R * (1 / 2)) ^ n := by gcongr; /-> ⊢ ‖z‖ ≤ 2 * R * (1 / 2) -/ linarith
    _ ≤ _ := by rw [mul_pow, ← mul_assoc]; /-> ⊢ ‖c‖ * (2 * R) ^ n * (1 / 2) ^ n ≤ M * (1 / 2) ^ n -/ gcongr

lemma Ent.hasSum {c : ℕ → ℂ} (h : Ent c) (z : ℂ) : HasSum (fun n => c n * z ^ n) (ser c z) := by
  obtain ⟨M, hM⟩ := h (2 * (‖z‖ + 1)) (by linarith [norm_nonneg z])
  --> M : ℝ;  hM : ∀ (n : ℕ), ‖c n‖ * (2 * (‖z‖ + 1)) ^ n ≤ M
  exact ((summable_geometric_two.mul_left M).of_norm_bounded fun n => term_le (hM n) (by linarith)).hasSum

lemma Ent.der {c : ℕ → ℂ} (h : Ent c) : Ent (der c) := by
  intro R hR
  --> R : ℝ;  hR : 1 ≤ R  ⊢ ∃ M, ∀ (n : ℕ), ‖PT.der c n‖ * R ^ n ≤ M
  obtain ⟨M, hM⟩ := h (2 * R) (by linarith)
  --> M : ℝ;  hM : ∀ (n : ℕ), ‖c n‖ * (2 * R) ^ n ≤ M
  refine ⟨M, fun n => le_trans ?_ (hM (n + 1))⟩
  --> n : ℕ  ⊢ ‖PT.der c n‖ * R ^ n ≤ ‖c (n + 1)‖ * (2 * R) ^ (n + 1)
  have : ‖(n : ℂ) + 1‖ ≤ 2 ^ (n + 1) := by norm_cast; /-> ⊢ n + 1 ≤ 2 ^ (n + 1) -/ exact Nat.lt_two_pow_self.le
  rw [PT.der, norm_mul, mul_pow, mul_comm ‖(n : ℂ) + 1‖, mul_assoc]
  --> ⊢ ‖c (n + 1)‖ * (‖↑n + 1‖ * R ^ n) ≤ ‖c (n + 1)‖ * (2 ^ (n + 1) * R ^ (n + 1))
  gcongr
  --> ⊢ n ≤ n + 1
  omega

lemma Ent.hasDerivAt {c : ℕ → ℂ} (h : Ent c) (z : ℂ) : HasDerivAt (ser c) (ser (PT.der c) z) z := by
  obtain ⟨M, hM⟩ := h.der (2 * (‖z‖ + 1)) (by linarith [norm_nonneg z])
  --> M : ℝ;  hM : ∀ (n : ℕ), ‖PT.der c n‖ * (2 * (‖z‖ + 1)) ^ n ≤ M
  have hz : z ∈ Metric.ball 0 (‖z‖ + 1) := by simp
  have := hasDerivAt_tsum_of_isPreconnected (g := fun n z => c (n + 1) * z ^ (n + 1))
    (g' := fun n z => PT.der c n * z ^ n) (summable_geometric_two.mul_left M) Metric.isOpen_ball
    (convex_ball _ _).isPreconnected
    (fun n y _ => ((hasDerivAt_pow (n + 1) y).const_mul _).congr_deriv (by simp [PT.der]; /-> n : ℕ;  y : ℂ;  x✝ : y ∈ Metric.ball 0 (‖z‖ + 1)  ⊢ c (n + 1) * ((↑n + 1) * y ^ n) = (↑n + 1) * c (n + 1) * y ^ n -/ ring))
    (fun n y hy => term_le (hM n) (mem_ball_zero_iff.1 hy).le) hz
    ((summable_nat_add_iff 1).2 (h.hasSum z).summable) hz
  --> this : HasDerivAt (fun z => ∑' (n : ℕ), c (n + 1) * z ^ (n + 1)) (∑' (n : ℕ), PT.der c n * z ^ n) z
  refine (this.const_add (c 0)).congr_of_eventuallyEq (Eventually.of_forall fun y => ?_)
  --> y : ℂ  ⊢ ser c y = (fun x => c 0 + ∑' (n : ℕ), c (n + 1) * x ^ (n + 1)) y
  simp [ser, (h.hasSum y).summable.tsum_eq_zero_add]

lemma hasSum_shift {c : ℕ → ℂ} {z v : ℂ} (h : HasSum (fun n => c n * z ^ n) v) (k : ℕ) :
    HasSum (fun n => (if n < k then 0 else c (n - k)) * z ^ n) (v * z ^ k) := by
  rw [← hasSum_nat_add_iff' k, Finset.sum_eq_zero (by simp +contextual), sub_zero]
  --> ⊢ HasSum (fun n => (if n + k < k then 0 else c (n + k - k)) * z ^ (n + k)) (v * z ^ k)
  simpa [pow_add, mul_assoc] using h.mul_right (z ^ k)

def cf (s : ℝ) (a b E : ℂ) : ℕ → ℂ
  | 0 => a
  | 1 => b
  | n + 2 => (s * I * (if n < 3 then 0 else cf s a b E (n - 3))
      + s * I * field * (if n < 1 then 0 else cf s a b E (n - 1)) + -E * cf s a b E n) / ((n + 1) * (n + 2) : ℕ)

lemma cf_cont (s : ℝ) (a b : ℂ) (n : ℕ) : Continuous fun E => cf s a b E n := by
  induction n using Nat.strong_induction_on with
  | _ n ih =>
    --> ih : ∀ m < n, Continuous fun E => cf s a b E m
    match n with
    | 0 | 1 => simp only [cf]; fun_prop
    | n + 2 =>
      --> ih : ∀ m < n + 2, Continuous fun E => cf s a b E m  ⊢ Continuous fun E => cf s a b E (n + 2)
      have := ih n (by omega); have := ih (n - 1) (by omega); have := ih (n - 3) (by omega)
      --> this✝¹ : Continuous fun E => cf s a b E n;  this✝ : Continuous fun E => cf s a b E (n - 1)
      --> this : Continuous fun E => cf s a b E (n - 3)
      simp only [cf]; /-> ⊢ Continuous fun E => (((↑s * I * if n < 3 then 0 else cf s a b E (n - 3)) + ↑s * I * ↑field * if n < 1 then 0 else cf s a b E (n - 1)) + -E * cf s a b E n) / ↑((n + 1) * (n + 2)) -/ split_ifs <;> fun_prop

lemma cf_bound (s : ℝ) (a b : ℂ) (r R : ℝ) (hR : 1 ≤ R) :
    ∃ M, ∀ E, ‖E‖ ≤ r → ∀ n, ‖cf s a b E n‖ * R ^ n ≤ M := by
  obtain ⟨N, hN⟩ := exists_nat_ge ((‖s * I‖ + ‖s * I * field‖ + r) * R ^ 5)
  --> N : ℕ;  hN : (‖↑s * I‖ + ‖↑s * I * ↑field‖ + r) * R ^ 5 ≤ ↑N
  have hc : Continuous fun E => ∑ n ∈ Finset.range (N + 5), ‖cf s a b E n‖ * R ^ n := by
    have := cf_cont s a b; /-> this : ∀ (n : ℕ), Continuous fun E => cf s a b E n -/ fun_prop
  obtain ⟨M, hM⟩ := (isCompact_closedBall (0 : ℂ) r).exists_bound_of_continuousOn hc.continuousOn
  --> M : ℝ;  hM : ∀ x ∈ Metric.closedBall 0 r, ‖∑ n ∈ Finset.range (N + 5), ‖cf s a b x n‖ * R ^ n‖ ≤ M
  refine ⟨M, fun E hE n => ?_⟩
  --> E : ℂ;  hE : ‖E‖ ≤ r;  n : ℕ
  have hM := hM E (by simpa)
  --> hM : ‖∑ n ∈ Finset.range (N + 5), ‖cf s a b E n‖ * R ^ n‖ ≤ M
  have M0 : 0 ≤ M := (norm_nonneg _).trans hM
  have r0 : 0 ≤ r := (norm_nonneg _).trans hE
  induction n using Nat.strong_induction_on with
  | _ n ih =>
    --> ih : ∀ m < n, ‖cf s a b E m‖ * R ^ m ≤ M
    by_cases hn : n < N + 5
    --> hn : n < N + 5
    · exact (Finset.single_le_sum (f := fun n => ‖cf s a b E n‖ * R ^ n) (fun _ _ => by positivity)
        (Finset.mem_range.2 hn)).trans ((le_abs_self _).trans hM)
    --> hn : ¬n < N + 5
    obtain ⟨m, rfl⟩ : ∃ m, n = m + 2 := ⟨n - 2, by omega⟩
    --> ⊢ ‖cf s a b E (m + 2)‖ * R ^ (m + 2) ≤ M
    have key : ∀ k, k ≤ m → m ≤ k + 3 → ‖cf s a b E k‖ * R ^ (m + 2) ≤ M * R ^ 5 := fun k h1 h2 =>
      calc _ ≤ ‖cf s a b E k‖ * R ^ (k + 5) := by gcongr _ * R ^ ?_; /-> ⊢ m + 2 ≤ k + 5 -/ omega
        _ ≤ _ := by rw [pow_add, ← mul_assoc]; gcongr; /-> ⊢ ‖cf s a b E k‖ * R ^ k ≤ M -/ exact ih k (by omega)
    rw [cf, if_neg (by omega), if_neg (by omega), norm_div, Complex.norm_natCast, div_mul_eq_mul_div,
      div_le_iff₀ (by positivity)]
    --> ⊢ ‖↑s * I * cf s a b E (m - 3) + ↑s * I * ↑field * cf s a b E (m - 1) + -E * cf s a b E m‖ * R ^ (m + 2) ≤ M * ↑((m + 1) * (m + 2))
    have : (N : ℝ) ≤ ((m + 1) * (m + 2) : ℕ) := by norm_cast; /-> ⊢ N ≤ (m + 1) * (m + 2) -/ nlinarith
    calc _ ≤ (‖s * I * cf s a b E (m - 3)‖ + ‖s * I * field * cf s a b E (m - 1)‖ + ‖-E * cf s a b E m‖) * R ^ (m + 2) := by
          gcongr; /-> ⊢ … ≤ … + ‖-E * cf s a b E m‖ -/ exact norm_add₃_le
      _ = ‖s * I‖ * (‖cf s a b E (m - 3)‖ * R ^ (m + 2)) + ‖s * I * field‖ * (‖cf s a b E (m - 1)‖ * R ^ (m + 2))
          + ‖E‖ * (‖cf s a b E m‖ * R ^ (m + 2)) := by simp only [norm_mul, norm_neg]; /-> ⊢ (‖↑s‖ * ‖I‖ * ‖cf s a b E (m - 3)‖ + ‖↑s‖ * ‖I‖ * ‖↑field‖ * ‖cf s a b E (m - 1)‖ + ‖E‖ * ‖cf s a b E m‖) * R ^ (m + 2) = ‖↑s‖ * ‖I‖ * … + ‖↑s‖ * ‖I‖ * ‖↑field‖ * … + … -/ ring
      _ ≤ ‖s * I‖ * (M * R ^ 5) + ‖s * I * field‖ * (M * R ^ 5) + r * (M * R ^ 5) := by
          gcongr _ * ?_ + _ * ?_ + ?_ * ?_ <;> apply key <;> omega
      _ ≤ _ := by nlinarith [mul_le_mul_of_nonneg_left (hN.trans this) M0]

lemma cf_ent (s : ℝ) (a b E : ℂ) : Ent (cf s a b E) := fun R hR =>
  (cf_bound s a b ‖E‖ R hR).imp fun _ h => h E le_rfl

lemma cf_sol (s : ℝ) (a b E : ℂ) : Sol s E (ser (cf s a b E)) (ser (der (cf s a b E))) := by
  have h := cf_ent s a b E
  --> h : Ent (cf s a b E)
  refine fun z => ⟨h.hasDerivAt z, (h.der.hasDerivAt z).congr_deriv ((h.der.der.hasSum z).unique ?_)⟩
  --> z : ℂ  ⊢ HasSum (fun n => der (der (cf s a b E)) n * z ^ n) (q s E z * ser (cf s a b E) z)
  have h0 := h.hasSum z
  --> h0 : HasSum (fun n => cf s a b E n * z ^ n) (ser (cf s a b E) z)
  have h1 := (((hasSum_shift h0 3).mul_left (s * I)).add ((hasSum_shift h0 1).mul_left (s * I * field))).add (h0.mul_left (-E))
  --> h1 : HasSum (fun b_1 => ↑s * I * ((if b_1 < 3 then 0 else cf s a b E (b_1 - 3)) * z ^ b_1) + ↑s * I * ↑field * ((if b_1 < 1 then 0 else cf s a b E (b_1 - 1)) * z ^ b_1) + -E * (cf s a b E b_1 * z ^ b_1)) (↑s * I * (ser (cf s a b E) z * z ^ 3) + ↑s * I * ↑field * (ser (cf s a b E) z * z ^ 1) + -E * ser (cf s a b E) z)
  rw [show q s E z * ser (cf s a b E) z = s * I * (ser (cf s a b E) z * z ^ 3)
    + s * I * field * (ser (cf s a b E) z * z ^ 1) + -E * ser (cf s a b E) z by unfold q; /-> ⊢ (↑s * I * (z ^ 3 + ↑field * z) - E) * ser (cf s a b E) z = … -/ ring]
  --> ⊢ HasSum … (↑s * I * (ser (cf s a b E) z * z ^ 3) + ↑s * I * ↑field * (ser (cf s a b E) z * z ^ 1) + -E * ser (cf s a b E) z)
  refine h1.congr_fun fun n => ?_
  --> n : ℕ
  --> ⊢ der (der (cf s a b E)) n * z ^ n = ↑s * I * ((if n < 3 then 0 else cf s a b E (n - 3)) * z ^ n) + ↑s * I * ↑field * ((if n < 1 then 0 else cf s a b E (n - 1)) * z ^ n) + -E * (cf s a b E n * z ^ n)
  have : (n : ℂ) + 1 ≠ 0 := by norm_cast
  have : (n : ℂ) + 2 ≠ 0 := by norm_cast
  simp only [der, cf]; push_cast; field_simp; /-> ⊢ (↑n + 1 + 1) * (↑s * I * (… + ↑field * if n < 1 then 0 else cf s a b E (n - 1)) + -(E * cf s a b E n)) * z ^ n = (↑s * I * ((if n < 3 then 0 else cf s a b E (n - 3)) + ↑field * if n < 1 then 0 else cf s a b E (n - 1)) + -(E * cf s a b E n)) * (↑n + 2) * z ^ n -/ ring

lemma ser_cont (s : ℝ) (a b z : ℂ) : Continuous fun E => ser (cf s a b E) z := by
  refine continuous_iff_continuousAt.2 fun E => ?_
  --> E : ℂ  ⊢ ContinuousAt (fun E => ser (cf s a b E) z) E
  obtain ⟨M, hM⟩ := cf_bound s a b (‖E‖ + 1) (2 * (‖z‖ + 1)) (by linarith [norm_nonneg z])
  --> M : ℝ;  hM : ∀ (E_1 : ℂ), ‖E_1‖ ≤ ‖E‖ + 1 → ∀ (n : ℕ), ‖cf s a b E_1 n‖ * (2 * (‖z‖ + 1)) ^ n ≤ M
  exact (continuousOn_tsum (s := Metric.ball 0 (‖E‖ + 1)) (f := fun n E => cf s a b E n * z ^ n)
    (fun n => ((cf_cont s a b n).mul continuous_const).continuousOn) (summable_geometric_two.mul_left M)
    fun n x hx => term_le (hM x (mem_ball_zero_iff.1 hx).le n) (by linarith)).continuousAt
    (Metric.isOpen_ball.mem_nhds (by simp))

@[simp] lemma ser_cf_zero (s : ℝ) (a b E : ℂ) : ser (cf s a b E) 0 = a := by simp [ser_zero, cf]
@[simp] lemma ser_der_zero (s : ℝ) (a b E : ℂ) : ser (der (cf s a b E)) 0 = b := by simp [ser_zero, der, cf]

lemma SolR.expand {F G : ℝ → ℂ} (h : SolR (fun t => q s E t) F G) (x : ℝ) :
    F x = F 0 * ser (cf s 1 0 E) x + G 0 * ser (cf s 0 1 E) x ∧
    G x = F 0 * ser (der (cf s 1 0 E)) x + G 0 * ser (der (cf s 0 1 E)) x := by
  have h1 := h.wronskian (cf_sol s 1 0 E).real x
  --> h1 : F x * ser (der (cf s 1 0 E)) ↑x - G x * ser (cf s 1 0 E) ↑x = F 0 * ser (der (cf s 1 0 E)) ↑0 - G 0 * ser (cf s 1 0 E) ↑0
  have h2 := h.wronskian (cf_sol s 0 1 E).real x
  --> h2 : F x * ser (der (cf s 0 1 E)) ↑x - G x * ser (cf s 0 1 E) ↑x = F 0 * ser (der (cf s 0 1 E)) ↑0 - G 0 * ser (cf s 0 1 E) ↑0
  have h3 := (cf_sol s 1 0 E).wronskian (cf_sol s 0 1 E) x
  --> h3 : ser (cf s 1 0 E) ↑x * ser (der (cf s 0 1 E)) ↑x - ser (der (cf s 1 0 E)) ↑x * ser (cf s 0 1 E) ↑x = ser (cf s 1 0 E) 0 * ser (der (cf s 0 1 E)) 0 - ser (der (cf s 1 0 E)) 0 * ser (cf s 0 1 E) 0
  simp only [ofReal_zero, ser_cf_zero, ser_der_zero] at h1 h2 h3
  --> h1 : F x * ser (der (cf s 1 0 E)) ↑x - G x * ser (cf s 1 0 E) ↑x = F 0 * 0 - G 0 * 1
  --> h2 : F x * ser (der (cf s 0 1 E)) ↑x - G x * ser (cf s 0 1 E) ↑x = F 0 * 1 - G 0 * 0
  --> h3 : … = 1 * 1 - 0 * 0
  constructor
  --> ⊢ F x = F 0 * ser (cf s 1 0 E) ↑x + G 0 * ser (cf s 0 1 E) ↑x
  · linear_combination ser (cf s 1 0 E) x * h2 - ser (cf s 0 1 E) x * h1 - F x * h3
  --> ⊢ G x = F 0 * ser (der (cf s 1 0 E)) ↑x + G 0 * ser (der (cf s 0 1 E)) ↑x
  · linear_combination ser (der (cf s 1 0 E)) x * h2 - ser (der (cf s 0 1 E)) x * h1 - G x * h3

end PT
end

/-! Solutions that decay on the right. -/
noncomputable section
namespace PT
open Complex Filter Topology Set

def PP (a b : ℂ) : ℝ := a.re * b.re + a.im * b.im
def JJ (a b : ℂ) : ℝ := a.re * b.im - a.im * b.re

lemma PP_self (a : ℂ) : PP a a = ‖a‖ ^ 2 := by rw [Complex.sq_norm, normSq_apply, PP]
lemma PP_nonneg (a : ℂ) : 0 ≤ PP a a := by rw [PP_self]; positivity

lemma square (a b : ℂ) (u v : ℝ) : 0 ≤ PP b b + 2 * u * PP a b + 2 * v * JJ a b + (u ^ 2 + v ^ 2) * PP a a := by
  unfold PP JJ
  --> ⊢ 0 ≤ b.re * b.re + b.im * b.im + 2 * u * (a.re * b.re + a.im * b.im) + 2 * v * (a.re * b.im - a.im * b.re) + (u ^ 2 + v ^ 2) * (a.re * a.re + a.im * a.im)
  nlinarith [sq_nonneg (b.re + u * a.re - v * a.im), sq_nonneg (b.im + u * a.im + v * a.re)]

variable {s : ℝ} {E : ℂ} {f g : ℂ → ℂ} {Q F G : ℝ → ℂ}

lemma dre {v : ℂ} {t : ℝ} (h : HasDerivAt F v t) : HasDerivAt (fun t => (F t).re) v.re t :=
  reCLM.hasFDerivAt.comp_hasDerivAt t h
lemma dim {v : ℂ} {t : ℝ} (h : HasDerivAt F v t) : HasDerivAt (fun t => (F t).im) v.im t :=
  imCLM.hasFDerivAt.comp_hasDerivAt t h

lemma SolR.dP (h : SolR Q F G) (t : ℝ) :
    HasDerivAt (fun t => PP (F t) (G t)) (PP (G t) (G t) + (Q t).re * PP (F t) (F t)) t :=
  (((dre (h t).1).mul (dre (h t).2)).add ((dim (h t).1).mul (dim (h t).2))).congr_deriv (by simp [PP]; /-> ⊢ (G t).re * (G t).re + (F t).re * ((Q t).re * (F t).re - (Q t).im * (F t).im) + ((G t).im * (G t).im + (F t).im * ((Q t).re * (F t).im + (Q t).im * (F t).re)) = (G t).re * (G t).re + (G t).im * (G t).im + (Q t).re * ((F t).re * (F t).re + (F t).im * (F t).im) -/ ring)
lemma SolR.dJ (h : SolR Q F G) (t : ℝ) : HasDerivAt (fun t => JJ (F t) (G t)) ((Q t).im * PP (F t) (F t)) t :=
  (((dre (h t).1).mul (dim (h t).2)).sub ((dim (h t).1).mul (dre (h t).2))).congr_deriv (by simp [PP]; /-> ⊢ (G t).re * (G t).im + (F t).re * ((Q t).re * (F t).im + (Q t).im * (F t).re) - ((G t).im * (G t).re + (F t).im * ((Q t).re * (F t).re - (Q t).im * (F t).im)) = (Q t).im * ((F t).re * (F t).re + (F t).im * (F t).im) -/ ring)
lemma SolR.dR (h : SolR Q F G) (t : ℝ) : HasDerivAt (fun t => PP (F t) (F t)) (2 * PP (F t) (G t)) t := …  -- left out, as it's much like another proof

lemma tendsto_PP {l : Filter ℝ} (hF : Tendsto F l (𝓝 0)) (hG : Tendsto G l (𝓝 0)) :
    Tendsto (fun t => PP (F t) (G t)) l (𝓝 0) :=
  ((show Continuous fun p : ℂ × ℂ => PP p.1 p.2 by unfold PP; fun_prop).tendsto' (0, 0) 0 (by simp [PP])).comp
    (hF.prodMk_nhds hG)
lemma tendsto_JJ {l : Filter ℝ} (hF : Tendsto F l (𝓝 0)) (hG : Tendsto G l (𝓝 0)) :
    Tendsto (fun t => JJ (F t) (G t)) l (𝓝 0) :=
  ((show Continuous fun p : ℂ × ℂ => JJ p.1 p.2 by unfold JJ; fun_prop).tendsto' (0, 0) 0 (by simp [JJ])).comp
    (hF.prodMk_nhds hG)

lemma rises' {φ φ' : ℝ → ℝ} {a b : ℝ} (d : ∀ t, a ≤ t → HasDerivAt φ (φ' t) t) (h : ∀ t, a ≤ t → 0 ≤ φ' t) (hab : a ≤ b) :
    φ a ≤ φ b :=
  monotoneOn_of_hasDerivWithinAt_nonneg (convex_Ici a) (fun t ht => (d t ht).continuousAt.continuousWithinAt)
    (fun t ht => (d t (interior_subset ht)).hasDerivWithinAt) (fun t ht => h t (interior_subset ht)) self_mem_Ici hab hab

lemma rises {φ φ' : ℝ → ℝ} (d : ∀ t, HasDerivAt φ (φ' t) t) {a b : ℝ} (h : ∀ t, a ≤ t → 0 ≤ φ' t) (hab : a ≤ b) :
    φ a ≤ φ b := rises' (fun t _ => d t) h hab

lemma below {φ φ' : ℝ → ℝ} (d : ∀ t, HasDerivAt φ (φ' t) t) {a L : ℝ} (l : Tendsto φ atTop (𝓝 L))
    (h : ∀ t, a ≤ t → 0 ≤ φ' t) : φ a ≤ L :=
  ge_of_tendsto l ((eventually_ge_atTop a).mono fun _ => rises d h)

def flux (s : ℝ) (a b : ℂ) : ℝ := PP a b + s * JJ a b
def wall (s : ℝ) (E : ℂ) (x : ℝ) : ℝ := x ^ 3 + field * x - E.re - s * E.im

lemma sq_one (hs : |s| = 1) : s ^ 2 = 1 := by rw [← sq_abs, hs, one_pow]

lemma flux_square (hs : |s| = 1) (a b : ℂ) (u : ℝ) : 0 ≤ PP b b + 2 * u * flux s a b + 2 * u ^ 2 * PP a a := by
  have := square a b u (u * s)
  --> this : 0 ≤ PP b b + 2 * u * PP a b + 2 * (u * s) * JJ a b + (u ^ 2 + (u * s) ^ 2) * PP a a
  rw [mul_pow, sq_one hs] at this
  --> this : 0 ≤ PP b b + 2 * u * PP a b + 2 * (u * s) * JJ a b + (u ^ 2 + u ^ 2 * 1) * PP a a
  unfold flux; /-> ⊢ 0 ≤ PP b b + 2 * u * (PP a b + s * JJ a b) + 2 * u ^ 2 * PP a a -/ linarith

lemma Sol.dflux (h : Sol s E f g) (hs : |s| = 1) (x : ℝ) :
    HasDerivAt (fun x : ℝ => flux s (f x) (g x)) (PP (g x) (g x) + wall s E x * PP (f x) (f x)) x := by
  refine ((h.real.dP x).add ((h.real.dJ x).const_mul s)).congr_deriv ?_
  --> ⊢ PP (g ↑x) (g ↑x) + (q s E ↑x).re * PP (f ↑x) (f ↑x) + s * ((q s E ↑x).im * PP (f ↑x) (f ↑x)) = PP (g ↑x) (g ↑x) + wall s E x * PP (f ↑x) (f ↑x)
  simp [q, wall, ← ofReal_pow]
  --> ⊢ PP (g ↑x) (g ↑x) + -(E.re * PP (f ↑x) (f ↑x)) + s * ((s * (x ^ 3 + field * x) - E.im) * PP (f ↑x) (f ↑x)) = PP (g ↑x) (g ↑x) + (x ^ 3 + field * x - E.re - s * E.im) * PP (f ↑x) (f ↑x)
  linear_combination (x ^ 3 + field * x) * PP (f x) (f x) * sq_one hs

lemma tendsto_flux (s : ℝ) {l : Filter ℝ} (hF : Tendsto F l (𝓝 0)) (hG : Tendsto G l (𝓝 0)) :
    Tendsto (fun t => flux s (F t) (G t)) l (𝓝 0) := by
  simpa [flux] using (tendsto_PP hF hG).add ((tendsto_JJ hF hG).const_mul s)

lemma wall_large (s : ℝ) (E : ℂ) : ∃ a, 1 ≤ a ∧ ∀ x, a ≤ x → 2 * x ^ 2 ≤ wall s E x := by
  have h1 := abs_nonneg field; have h2 := abs_nonneg (E.re + s * E.im)
  --> h1 : 0 ≤ |field|;  h2 : 0 ≤ |E.re + s * E.im|
  refine ⟨2 + |field| + |E.re + s * E.im|, by linarith, fun x hx => ?_⟩
  --> x : ℝ;  hx : 2 + |field| + |E.re + s * E.im| ≤ x
  have x1 : 1 ≤ x := by linarith
  have x2 : x ≤ x ^ 2 := by nlinarith
  unfold wall
  --> ⊢ 2 * x ^ 2 ≤ x ^ 3 + field * x - E.re - s * E.im
  nlinarith [mul_le_mul_of_nonneg_left hx (sq_nonneg x), neg_abs_le field, le_abs_self (E.re + s * E.im)]

/-- Exponential decay on the right, in every horizontal strip. -/
def Dec (f g : ℂ → ℂ) : Prop :=
  ∀ γ : ℝ, 0 ≤ γ → ∃ C, ∀ᶠ x : ℝ in atTop, ∀ w : ℂ, ‖w‖ ≤ γ → nm (f (x + w)) (g (x + w)) ≤ C * Real.exp (-x)

lemma Dec.smul (h : Dec f g) (c : ℂ) : Dec (fun z => c * f z) (fun z => c * g z) := by
  intro γ hγ
  --> γ : ℝ;  hγ : 0 ≤ γ
  --> ⊢ ∃ C, ∀ᶠ (x : ℝ) in atTop, ∀ (w : ℂ), ‖w‖ ≤ γ → nm ((fun z => c * f z) (↑x + w)) ((fun z => c * g z) (↑x + w)) ≤ C * Real.exp (-x)
  obtain ⟨C, hC⟩ := h γ hγ
  --> C : ℝ
  --> hC : ∀ᶠ (x : ℝ) in atTop, ∀ (w : ℂ), ‖w‖ ≤ γ → nm (f (↑x + w)) (g (↑x + w)) ≤ C * Real.exp (-x)
  refine ⟨‖c‖ * C, hC.mono fun x hx w hw => ?_⟩
  --> x : ℝ;  hx : ∀ (w : ℂ), ‖w‖ ≤ γ → nm (f (↑x + w)) (g (↑x + w)) ≤ C * Real.exp (-x);  w : ℂ
  --> hw : ‖w‖ ≤ γ
  --> ⊢ nm ((fun z => c * f z) (↑x + w)) ((fun z => c * g z) (↑x + w)) ≤ ‖c‖ * C * Real.exp (-x)
  rw [nm_mul, mul_assoc]; gcongr; /-> ⊢ nm (f (↑x + w)) (g (↑x + w)) ≤ C * Real.exp (-x) -/ exact hx w hw

lemma Dec.tendsto_pow (h : Dec f g) (w : ℂ) (n : ℕ) :
    Tendsto (fun x : ℝ => x ^ n * f (x + w)) atTop (𝓝 0) ∧ Tendsto (fun x : ℝ => x ^ n * g (x + w)) atTop (𝓝 0) := by
  obtain ⟨C, hC⟩ := h ‖w‖ (norm_nonneg w)
  --> C : ℝ
  --> hC : ∀ᶠ (x : ℝ) in atTop, ∀ (w_1 : ℂ), ‖w_1‖ ≤ ‖w‖ → nm (f (↑x + w_1)) (g (↑x + w_1)) ≤ C * Real.exp (-x)
  have l := (Real.tendsto_pow_mul_exp_neg_atTop_nhds_zero n).const_mul C
  --> l : Tendsto (fun x => C * (x ^ n * Real.exp (-x))) atTop (𝓝 (C * 0))
  rw [mul_zero] at l
  --> l : Tendsto (fun x => C * (x ^ n * Real.exp (-x))) atTop (𝓝 0)
  constructor <;> refine squeeze_zero_norm' ?_ l <;> filter_upwards [hC, eventually_ge_atTop 0] with x hx x0 <;>
    rw [norm_mul, norm_pow, norm_real, Real.norm_of_nonneg x0, mul_left_comm] <;> gcongr
  --> x : ℝ;  hx : ∀ (w_1 : ℂ), ‖w_1‖ ≤ ‖w‖ → nm (f (↑x + w_1)) (g (↑x + w_1)) ≤ C * Real.exp (-x)
  --> x0 : 0 ≤ x  ⊢ ‖f (↑x + w)‖ ≤ C * Real.exp (-x)
  exacts [(nm_left _ _).trans (hx w le_rfl), (nm_right _ _).trans (hx w le_rfl)]

lemma Dec.tendsto (h : Dec f g) (w : ℂ) :
    Tendsto (fun x : ℝ => f (x + w)) atTop (𝓝 0) ∧ Tendsto (fun x : ℝ => g (x + w)) atTop (𝓝 0) := by
  simpa using h.tendsto_pow w 0

lemma Dec.real (h : Dec f g) :
    Tendsto (fun x : ℝ => f x) atTop (𝓝 0) ∧ Tendsto (fun x : ℝ => g x) atTop (𝓝 0) := by
  simpa using h.tendsto 0

lemma Sol.dec_of_flux (h : Sol s E f g) (hs : |s| = 1) (hw : ∀ᶠ x : ℝ in atTop, flux s (f x) (g x) ≤ 0) : Dec f g := by
  obtain ⟨a, a1, ha⟩ := wall_large s E
  --> a : ℝ;  a1 : 1 ≤ a;  ha : ∀ (x : ℝ), a ≤ x → 2 * x ^ 2 ≤ wall s E x
  obtain ⟨b, hb⟩ := eventually_atTop.1 hw
  --> b : ℝ;  hb : ∀ (b_1 : ℝ), b ≤ b_1 → flux s (f ↑b_1) (g ↑b_1) ≤ 0
  obtain ⟨A, A0, hA⟩ : ∃ A : ℝ, 0 ≤ A ∧ ∀ x : ℝ, a ≤ x → -flux s (f x) (g x) ≤ (A * Real.exp (-x ^ 2 / 2)) ^ 2 := by
    refine ⟨√|flux s (f a) (g a) * Real.exp (a ^ 2)|, by positivity, fun x hx => ?_⟩
    --> x : ℝ;  hx : a ≤ x
    --> ⊢ -flux s (f ↑x) (g ↑x) ≤ (√|flux s (f ↑a) (g ↑a) * Real.exp (a ^ 2)| * Real.exp (-x ^ 2 / 2)) ^ 2
    have := rises (fun t => (h.dflux hs t).fun_mul (hasDerivAt_pow 2 t).exp) (fun t ht => by
      --> t : ℝ;  ht : a ≤ t
      --> ⊢ 0 ≤ (PP (g ↑t) (g ↑t) + wall s E t * PP (f ↑t) (f ↑t)) * Real.exp (t ^ 2) + flux s (f ↑t) (g ↑t) * (Real.exp (t ^ 2) * (↑2 * t ^ (2 - 1)))
      have h1 := flux_square hs (f t) (g t) t
      --> h1 : 0 ≤ PP (g ↑t) (g ↑t) + 2 * t * flux s (f ↑t) (g ↑t) + 2 * t ^ 2 * PP (f ↑t) (f ↑t)
      have h2 := mul_le_mul_of_nonneg_right (ha t ht) (PP_nonneg (f t))
      --> h2 : 2 * t ^ 2 * PP (f ↑t) (f ↑t) ≤ wall s E t * PP (f ↑t) (f ↑t)
      have h3 := Real.exp_pos (t ^ 2)
      --> h3 : 0 < Real.exp (t ^ 2)
      norm_num; nlinarith) hx
    --> this : flux s (f ↑a) (g ↑a) * Real.exp (a ^ 2) ≤ flux s (f ↑x) (g ↑x) * Real.exp (x ^ 2)
    rw [mul_pow, Real.sq_sqrt (abs_nonneg _), ← Real.exp_nat_mul, show (2 : ℕ) * (-x ^ 2 / 2) = -x ^ 2 by push_cast; /-> ⊢ 2 * (-x ^ 2 / 2) = -x ^ 2 -/ ring,
      Real.exp_neg, le_mul_inv_iff₀ (Real.exp_pos _)]
    --> ⊢ -flux s (f ↑x) (g ↑x) * Real.exp (x ^ 2) ≤ |flux s (f ↑a) (g ↑a) * Real.exp (a ^ 2)|
    linarith [neg_abs_le (flux s (f a) (g a) * Real.exp (a ^ 2))]
  intro γ hγ
  --> γ : ℝ;  hγ : 0 ≤ γ
  --> ⊢ ∃ C, ∀ᶠ (x : ℝ) in atTop, ∀ (w : ℂ), ‖w‖ ≤ γ → nm (f (↑x + w)) (g (↑x + w)) ≤ C * Real.exp (-x)
  obtain ⟨e, e0, he⟩ : ∃ e : ℝ, 0 < e ∧ e * (γ + 2) = 1 / 4 := ⟨1 / 4 / (γ + 2), by positivity, by field_simp⟩
  refine ⟨A, ?_⟩
  --> ⊢ ∀ᶠ (x : ℝ) in atTop, ∀ (w : ℂ), ‖w‖ ≤ γ → nm (f (↑x + w)) (g (↑x + w)) ≤ A * Real.exp (-x)
  filter_upwards [eventually_ge_atTop a, eventually_ge_atTop b, eventually_ge_atTop (γ + 4), eventually_ge_atTop (1 / e),
    eventually_ge_atTop ((8 + 2 * |field| + ‖E‖) / e ^ 2)] with x xa xb xg xe xf w hw
  --> x : ℝ;  xa : a ≤ x;  xb : b ≤ x;  xg : γ + 4 ≤ x;  xe : 1 / e ≤ x
  --> xf : (8 + 2 * |field| + ‖E‖) / e ^ 2 ≤ x;  w : ℂ;  hw : ‖w‖ ≤ γ
  rw [div_le_iff₀ (by positivity)] at xe xf
  --> xe : 1 ≤ x * e;  xf : 8 + 2 * |field| + ‖E‖ ≤ x * e ^ 2
  have x1 : 1 ≤ x := by linarith
  obtain ⟨y, ⟨y1, y2⟩, hy⟩ := exists_hasDerivAt_eq_slope _ _ (lt_add_one x)
    (fun t _ => (h.dflux hs t).continuousAt.continuousWithinAt) (fun t _ => h.dflux hs t)
  --> y : ℝ
  --> hy : PP (g ↑y) (g ↑y) + wall s E y * PP (f ↑y) (f ↑y) = (flux s (f ↑(x + 1)) (g ↑(x + 1)) - flux s (f ↑x) (g ↑x)) / (x + 1 - x)
  --> y1 : x < y;  y2 : y < x + 1
  rw [add_sub_cancel_left, div_one] at hy
  --> hy : PP (g ↑y) (g ↑y) + wall s E y * PP (f ↑y) (f ↑y) = flux s (f ↑(x + 1)) (g ↑(x + 1)) - flux s (f ↑x) (g ↑x)
  have hn : nm (f y) (g y) ≤ A * Real.exp (-x ^ 2 / 2) := by
    have h1 := hA x xa
    --> h1 : -flux s (f ↑x) (g ↑x) ≤ (A * Real.exp (-x ^ 2 / 2)) ^ 2
    have h2 := hb (x + 1) (by linarith)
    --> h2 : flux s (f ↑(x + 1)) (g ↑(x + 1)) ≤ 0
    have h3 : 1 ≤ wall s E y := by nlinarith [ha y (by linarith)]
    have h4 := mul_le_mul_of_nonneg_right h3 (PP_nonneg (f y))
    --> h4 : 1 * PP (f ↑y) (f ↑y) ≤ wall s E y * PP (f ↑y) (f ↑y)
    have := PP_nonneg (f y); have := PP_nonneg (g y)
    --> this✝ : 0 ≤ PP (f ↑y) (f ↑y);  this : 0 ≤ PP (g ↑y) (g ↑y)
    apply max_le <;> refine le_of_sq_le_sq ?_ (by positivity) <;> rw [← PP_self] <;> linarith
  have hd : ‖x + w - y‖ ≤ γ + 1 := by
    rw [show x + w - y = w + (x - y : ℝ) by push_cast; /-> ⊢ ↑x + w - ↑y = w + (↑x - ↑y) -/ ring]
    --> ⊢ ‖w + ↑(x - y)‖ ≤ γ + 1
    refine norm_add_le_of_le hw ?_
    --> ⊢ ‖↑(x - y)‖ ≤ 1
    rw [norm_real, Real.norm_eq_abs, abs_le]; /-> ⊢ -1 ≤ x - y ∧ x - y ≤ 1 -/ constructor <;> linarith
  have := h.gronwall hs (z := y) (z' := x + w) (R := x + x) (k := e * x ^ 2)
    (by rw [norm_real, Real.norm_of_nonneg] <;> linarith)
    (norm_add_le_of_le (by rw [norm_real, Real.norm_of_nonneg]; linarith) (by linarith)) (by nlinarith) (by
      --> ⊢ (x + x) ^ 3 + |field| * (x + x) + ‖E‖ ≤ (e * x ^ 2) ^ 2
      have h1 : x ≤ x ^ 3 := le_self_pow₀ x1 (by simp)
      linarith [mul_le_mul_of_nonneg_left xf (by positivity : 0 ≤ x ^ 3),
        mul_le_mul_of_nonneg_left h1 (abs_nonneg field), mul_le_mul_of_nonneg_left (x1.trans h1) (norm_nonneg E)])
  --> this : nm (f (↑x + w)) (g (↑x + w)) ≤ e * x ^ 2 * Real.exp (e * x ^ 2 * ‖↑x + w - ↑y‖) * nm (f ↑y) (g ↑y)
  have h0 := nm_nonneg (f y) (g y)
  --> h0 : 0 ≤ nm (f ↑y) (g ↑y)
  calc _ ≤ _ := this
    _ ≤ Real.exp (e * x ^ 2) * Real.exp (e * x ^ 2 * (γ + 1)) * (A * Real.exp (-x ^ 2 / 2)) := by
      gcongr; /-> ⊢ e * x ^ 2 ≤ Real.exp (e * x ^ 2) -/ linarith [Real.add_one_le_exp (e * x ^ 2)]
    _ = A * Real.exp (e * (γ + 2) * x ^ 2 - x ^ 2 / 2) := by
      rw [mul_left_comm, ← Real.exp_add, ← Real.exp_add]; congr 2; /-> ⊢ e * x ^ 2 + e * x ^ 2 * (γ + 1) + -x ^ 2 / 2 = e * (γ + 2) * x ^ 2 - x ^ 2 / 2 -/ ring
    _ ≤ _ := by rw [he]; gcongr; /-> ⊢ 1 / 4 * x ^ 2 - x ^ 2 / 2 ≤ -x -/ nlinarith only [xg, hγ]

lemma Sol.dec_of_tendsto (h : Sol s E f g) (hs : |s| = 1) (hf : Tendsto (fun x : ℝ => f x) atTop (𝓝 0))
    (hg : Tendsto (fun x : ℝ => g x) atTop (𝓝 0)) : Dec f g := by
  obtain ⟨a, -, ha⟩ := wall_large s E
  --> a : ℝ;  ha : ∀ (x : ℝ), a ≤ x → 2 * x ^ 2 ≤ wall s E x
  refine h.dec_of_flux hs ((eventually_ge_atTop a).mono fun x hx => ?_)
  --> x : ℝ;  hx : a ≤ x  ⊢ flux s (f ↑x) (g ↑x) ≤ 0
  exact below (h.dflux hs) (tendsto_flux s hf hg) fun t ht =>
    add_nonneg (PP_nonneg _) (mul_nonneg (le_trans (by positivity) (ha t (hx.trans ht))) (PP_nonneg _))

lemma nm_eq_norm (p : ℂ × ℂ) : nm p.1 p.2 = ‖p‖ := rfl

/-- Weyl's nested disks. -/
lemma exists_dec (hs : |s| = 1) (E : ℂ) : ∃ f g, Sol s E f g ∧ Dec f g ∧ nm (f 0) (g 0) = 1 := by
  obtain ⟨a, -, ha⟩ := wall_large s E
  --> a : ℝ;  ha : ∀ (x : ℝ), a ≤ x → 2 * x ^ 2 ≤ wall s E x
  let f (p : ℂ × ℂ) (z : ℂ) := p.1 * ser (cf s 1 0 E) z + p.2 * ser (cf s 0 1 E) z
  let g (p : ℂ × ℂ) (z : ℂ) := p.1 * ser (der (cf s 1 0 E)) z + p.2 * ser (der (cf s 0 1 E)) z
  have h : ∀ p, Sol s E (f p) (g p) := fun p => ((cf_sol s 1 0 E).smul _).add ((cf_sol s 0 1 E).smul _)
  have mono : ∀ p (x y : ℝ), a ≤ x → x ≤ y → flux s (f p x) (g p x) ≤ flux s (f p y) (g p y) := fun p x y hx hy =>
    rises ((h p).dflux hs) (fun t ht =>
      add_nonneg (PP_nonneg _) (mul_nonneg (le_trans (by positivity) (ha t (hx.trans ht))) (PP_nonneg _))) hy
  let T (n : ℕ) := Metric.sphere (0 : ℂ × ℂ) 1 ∩ {p | flux s (f p (a + n : ℝ)) (g p (a + n : ℝ)) ≤ 0}
  have hT : ∀ n, IsCompact (T n) := fun n =>
    (isCompact_sphere _ _).inter_right (isClosed_le (by simp only [flux, PP, JJ, f, g]; fun_prop) continuous_const)
  obtain ⟨p, hp⟩ := IsCompact.nonempty_iInter_of_sequence_nonempty_isCompact_isClosed T
    (fun n p hp => ⟨hp.1, (mono p _ _ (by simp) (by simp)).trans hp.2⟩) (fun n => by
      --> n : ℕ  ⊢ (T n).Nonempty
      obtain ⟨z, hz⟩ : ∃ z : ℂ, z = (a + n : ℝ) := ⟨_, rfl⟩
      have ne : (ser (cf s 0 1 E) z, -ser (cf s 1 0 E) z) ≠ 0 := fun h0 => by
        --> h0 : (ser (cf s 0 1 E) z, -ser (cf s 1 0 E) z) = 0  ⊢ False
        have h3 := (cf_sol s 1 0 E).wronskian (cf_sol s 0 1 E) z
        --> h3 : ser (cf s 1 0 E) z * ser (der (cf s 0 1 E)) z - ser (der (cf s 1 0 E)) z * ser (cf s 0 1 E) z = ser (cf s 1 0 E) 0 * ser (der (cf s 0 1 E)) 0 - ser (der (cf s 1 0 E)) 0 * ser (cf s 0 1 E) 0
        simp at h0; /-> h0 : ser (cf s 0 1 E) z = 0 ∧ ser (cf s 1 0 E) z = 0 -/ simp [h0] at h3
      refine ⟨_, mem_sphere_zero_iff_norm.2 (norm_smul_inv_norm (𝕜 := ℂ) ne), ?_⟩
      --> ⊢ (↑‖(ser (cf s 0 1 E) z, -ser (cf s 1 0 E) z)‖)⁻¹ • (ser (cf s 0 1 E) z, -ser (cf s 1 0 E) z) ∈ {p | flux s (f p ↑(a + ↑n)) (g p ↑(a + ↑n)) ≤ 0}
      have : ∀ c : ℂ, f (c • (ser (cf s 0 1 E) z, -ser (cf s 1 0 E) z)) z = 0 := fun c => by simp [f]; /-> c : ℂ  ⊢ c * ser (cf s 0 1 E) z * ser (cf s 1 0 E) z + -(c * ser (cf s 1 0 E) z * ser (cf s 0 1 E) z) = 0 -/ ring
      show flux s _ _ ≤ 0
      --> ⊢ flux s (f (… • …) ↑(a + ↑n)) (g ((↑‖(ser (cf s 0 1 E) z, -ser (cf s 1 0 E) z)‖)⁻¹ • (ser (cf s 0 1 E) z, -ser (cf s 1 0 E) z)) ↑(a + ↑n)) ≤ 0
      rw [← hz, this]; simp [flux, PP, JJ]) (hT 0) fun n => (hT n).isClosed
  --> p : ℂ × ℂ;  hp : p ∈ ⋂ i, T i
  rw [mem_iInter] at hp
  --> hp : ∀ (i : ℕ), p ∈ T i
  refine ⟨f p, g p, h p, (h p).dec_of_flux hs ((eventually_ge_atTop a).mono fun x hx => ?_), ?_⟩
  --> x : ℝ;  hx : a ≤ x  ⊢ flux s (f p ↑x) (g p ↑x) ≤ 0
  · obtain ⟨n, hn⟩ := exists_nat_ge (x - a)
    --> n : ℕ;  hn : x - a ≤ ↑n
    exact (mono p _ _ hx (by linarith)).trans (hp n).2
  --> ⊢ nm (f p 0) (g p 0) = 1
  · simpa [f, g, nm_eq_norm] using (hp 0).1

open Numerics in
lemma one_le_CC (hr : 0 ≤ rho) : 1 ≤ CC := by
  have := one_le_growth hr x1
  --> this : 1 ≤ growth x1
  have := Real.one_le_exp x1.cast_nonneg
  --> this : 1 ≤ Real.exp ↑x1
  unfold CC; /-> ⊢ 1 ≤ 2 * growth x1 * Real.exp ↑x1 -/ nlinarith

open Numerics in
lemma Sol.bound (H : Facts) (h : Sol s E f g) (hs : |s| = 1) (hd : Dec f g) (hE : ‖E‖ ≤ rho) {x : ℝ} (hx : 0 ≤ x) :
    ‖f x‖ ≤ CC * nm (f 0) (g 0) * Real.exp (-x) := by
  obtain ⟨H1, H2⟩ := H.2.2.2.2.1
  --> H1 : 0 ≤ ↑x1 ^ 2 + Numerics.h;  H2 : 2 * rho + 2 ≤ ↑x1 ^ 3 + Numerics.h * ↑x1
  rw [h_eq] at H1 H2
  --> H1 : 0 ≤ ↑x1 ^ 2 + field;  H2 : 2 * rho + 2 ≤ ↑x1 ^ 3 + field * ↑x1
  have gr := h.growth hs hE x1
  --> gr : ∀ (z : ℂ), ‖z‖ ≤ ↑x1 → nm (f z) (g z) ≤ Numerics.growth x1 * nm (f 0) (g 0)
  have N0 : 0 ≤ Numerics.growth x1 * nm (f 0) (g 0) := (nm_nonneg _ _).trans (gr 0 (by simp))
  rw [show CC * nm (f 0) (g 0) = 2 * (Numerics.growth x1 * nm (f 0) (g 0)) * Real.exp x1 by unfold CC; /-> ⊢ 2 * Numerics.growth x1 * Real.exp ↑x1 * nm (f 0) (g 0) = … -/ ring,
    Real.exp_neg, le_mul_inv_iff₀ (Real.exp_pos _)]
  --> ⊢ ‖f ↑x‖ * Real.exp x ≤ 2 * (Numerics.growth x1 * nm (f 0) (g 0)) * Real.exp ↑x1
  generalize Numerics.growth x1 * nm (f 0) (g 0) = N at *
  --> N : ℝ;  gr : ∀ (z : ℂ), ‖z‖ ≤ ↑x1 → nm (f z) (g z) ≤ N;  N0 : 0 ≤ N
  --> ⊢ ‖f ↑x‖ * Real.exp x ≤ 2 * N * Real.exp ↑x1
  have a0 : (0 : ℝ) ≤ x1 := x1.cast_nonneg
  generalize (x1 : ℝ) = a at *
  --> a : ℝ;  H1 : 0 ≤ a ^ 2 + field;  H2 : 2 * rho + 2 ≤ a ^ 3 + field * a
  --> gr : ∀ (z : ℂ), ‖z‖ ≤ a → nm (f z) (g z) ≤ N;  a0 : 0 ≤ a  ⊢ ‖f ↑x‖ * Real.exp x ≤ 2 * N * Real.exp a
  rcases le_total x a with xa | xa
  --> xa : x ≤ a
  · have := (nm_left _ _).trans (gr x (by rwa [norm_real, Real.norm_of_nonneg hx]))
    --> this : ‖f ↑x‖ ≤ N
    gcongr; /-> ⊢ ‖f ↑x‖ ≤ 2 * N -/ linarith
  --> xa : a ≤ x
  have hw : ∀ t, a ≤ t → 2 * PP (f t) (f t) ≤ wall s E t * PP (f t) (f t) := fun t ht => by
    --> t : ℝ;  ht : a ≤ t  ⊢ 2 * PP (f ↑t) (f ↑t) ≤ wall s E t * PP (f ↑t) (f ↑t)
    refine mul_le_mul_of_nonneg_right ?_ (PP_nonneg _)
    --> ⊢ 2 ≤ wall s E t
    have h1 : a * (a ^ 2 + field) ≤ t * (t ^ 2 + field) := by gcongr; /-> ⊢ 0 ≤ t -/ linarith
    have h2 : s * E.im ≤ ‖E‖ := (le_abs_self _).trans (by rw [abs_mul, hs, one_mul]; /-> ⊢ |E.im| ≤ ‖E‖ -/ exact abs_im_le_norm E)
    unfold wall; /-> ⊢ 2 ≤ t ^ 3 + field * t - E.re - s * E.im -/ linarith [re_le_norm E]
  have h1 := below (a := x) (fun t => (h.dflux hs t).fun_add (h.real.dR t))
    ((tendsto_flux s hd.real.1 hd.real.2).add (tendsto_PP hd.real.1 hd.real.1)) fun t ht => by
      --> t : ℝ;  ht : x ≤ t  ⊢ 0 ≤ PP (g ↑t) (g ↑t) + wall s E t * PP (f ↑t) (f ↑t) + 2 * PP (f ↑t) (g ↑t)
      linarith [hw t (xa.trans ht), square (f t) (g t) 1 0, PP_nonneg (f t)]
  --> h1 : flux s (f ↑x) (g ↑x) + PP (f ↑x) (f ↑x) ≤ 0 + 0
  have h2 := rises (fun t => (h.dflux hs t).fun_mul ((Real.hasDerivAt_exp t).fun_mul (Real.hasDerivAt_exp t))) (fun t ht => by
    --> t : ℝ;  ht : a ≤ t
    --> ⊢ 0 ≤ (PP (g ↑t) (g ↑t) + wall s E t * PP (f ↑t) (f ↑t)) * (Real.exp t * Real.exp t) + flux s (f ↑t) (g ↑t) * (Real.exp t * Real.exp t + Real.exp t * Real.exp t)
    have : 0 ≤ PP (g t) (g t) + wall s E t * PP (f t) (f t) + 2 * flux s (f t) (g t) := by
      linarith [hw t ht, flux_square hs (f t) (g t) 1]
    linarith [mul_nonneg this (mul_self_nonneg (Real.exp t))]) xa
  --> h2 : flux s (f ↑a) (g ↑a) * (Real.exp a * Real.exp a) ≤ flux s (f ↑x) (g ↑x) * (Real.exp x * Real.exp x)
  have h3 : -flux s (f a) (g a) ≤ 4 * N ^ 2 := by
    have := gr a (by rw [norm_real, Real.norm_of_nonneg a0])
    --> this : nm (f ↑a) (g ↑a) ≤ N
    have h4 := flux_square hs (f a) (g a) 1
    --> h4 : 0 ≤ PP (g ↑a) (g ↑a) + 2 * 1 * flux s (f ↑a) (g ↑a) + 2 * 1 ^ 2 * PP (f ↑a) (f ↑a)
    rw [PP_self, PP_self] at h4
    --> h4 : 0 ≤ ‖g ↑a‖ ^ 2 + 2 * 1 * flux s (f ↑a) (g ↑a) + 2 * 1 ^ 2 * ‖f ↑a‖ ^ 2
    linarith [pow_le_pow_left₀ (norm_nonneg _) ((nm_left _ _).trans this) 2,
      pow_le_pow_left₀ (norm_nonneg _) ((nm_right _ _).trans this) 2, sq_nonneg N]
  refine le_of_sq_le_sq ?_ (by positivity)
  --> ⊢ (‖f ↑x‖ * Real.exp x) ^ 2 ≤ (2 * N * Real.exp a) ^ 2
  rw [PP_self] at h1
  --> h1 : flux s (f ↑x) (g ↑x) + ‖f ↑x‖ ^ 2 ≤ 0 + 0
  linarith [mul_le_mul_of_nonneg_right h1 (sq_nonneg (Real.exp x)), mul_le_mul_of_nonneg_right h3 (sq_nonneg (Real.exp a))]

/-! Eigenvalues are those `E` with an entire solution that decays on both sides. -/

def Eig (E : ℂ) : Prop :=
  ∃ f g, Sol 1 E f g ∧ Dec f g ∧ Dec (fun z => f (-z)) (fun z => -g (-z)) ∧ ¬(f 0 = 0 ∧ g 0 = 0)

lemma eig_of_real (h : SolR (fun t => q 1 E t) F G) (hF : Tendsto F (cocompact ℝ) (𝓝 0))
    (hG : Tendsto G (cocompact ℝ) (𝓝 0)) (ne : ∃ x, F x ≠ 0) : Eig E := by
  have S := ((cf_sol 1 1 0 E).smul (F 0)).add ((cf_sol 1 0 1 E).smul (G 0))
  --> S : Sol 1 E (fun z => F 0 * ser (cf 1 1 0 E) z + G 0 * ser (cf 1 0 1 E) z) fun z => F 0 * ser (der (cf 1 1 0 E)) z + G 0 * ser (der (cf 1 0 1 E)) z
  refine ⟨_, _, S, S.dec_of_tendsto abs_one ?_ ?_, S.mirror.dec_of_tendsto (by simp) ?_ ?_, fun h0 => ?_⟩
  --> ⊢ Tendsto (fun x => F 0 * ser (cf 1 1 0 E) ↑x + G 0 * ser (cf 1 0 1 E) ↑x) atTop (𝓝 0)
  · exact (hF.mono_left atTop_le_cocompact).congr fun x => (h.expand x).1
  --> ⊢ Tendsto (fun x => F 0 * ser (der (cf 1 1 0 E)) ↑x + G 0 * ser (der (cf 1 0 1 E)) ↑x) atTop (𝓝 0)
  · exact (hG.mono_left atTop_le_cocompact).congr fun x => (h.expand x).2
  --> ⊢ Tendsto (fun x => F 0 * ser (cf 1 1 0 E) (-↑x) + G 0 * ser (cf 1 0 1 E) (-↑x)) atTop (𝓝 0)
  · exact ((hF.mono_left atBot_le_cocompact).comp tendsto_neg_atTop_atBot).congr fun x => by simpa using (h.expand (-x)).1
  --> ⊢ Tendsto (fun x => -(F 0 * ser (der (cf 1 1 0 E)) (-↑x) + G 0 * ser (der (cf 1 0 1 E)) (-↑x))) atTop (𝓝 0)
  · have := ((hG.mono_left atBot_le_cocompact).comp tendsto_neg_atTop_atBot).neg
    --> this : Tendsto (fun x => -(G ∘ Neg.neg) x) atTop (𝓝 (-0))
    rw [neg_zero] at this
    --> this : Tendsto (fun x => -(G ∘ Neg.neg) x) atTop (𝓝 0)
    exact this.congr fun x => congrArg _ (by simpa using (h.expand (-x)).2)
  --> h0 : F 0 * ser (cf 1 1 0 E) 0 + G 0 * ser (cf 1 0 1 E) 0 = 0 ∧ F 0 * ser (der (cf 1 1 0 E)) 0 + G 0 * ser (der (cf 1 0 1 E)) 0 = 0
  --> ⊢ False
  · obtain ⟨x, hx⟩ := ne
    --> x : ℝ;  hx : F x ≠ 0
    simp at h0; /-> h0 : F 0 = 0 ∧ G 0 = 0 -/ exact hx (by rw [(h.expand x).1]; /-> ⊢ F 0 * ser (cf 1 1 0 E) ↑x + G 0 * ser (cf 1 0 1 E) ↑x = 0 -/ simp [h0])

lemma eig_of_isEigenvalue (h : IsEigenvalue E) : Eig E ∧ Eig (starRingEnd ℂ E) := by
  obtain ⟨ψ, ne, h⟩ := h
  --> ψ : SchwartzMap ℝ ℂ;  ne : ψ ≠ 0
  --> h : ∀ (x : ℝ), -deriv (deriv ⇑ψ) x + I * (↑x ^ 3 + ↑field * ↑x) * ψ x = E * ψ x
  have ne : ∃ x, ψ x ≠ 0 := by by_contra! h; /-> h : ∀ (x : ℝ), ψ x = 0  ⊢ False -/ exact ne (SchwartzMap.ext h)
  set φ := SchwartzMap.derivCLM ℝ ℂ ψ
  have S : SolR (fun t => q 1 E t) ψ φ := fun t =>
    ⟨ψ.differentiableAt.hasDerivAt, φ.differentiableAt.hasDerivAt.congr_deriv (by
      --> t : ℝ  ⊢ deriv (⇑φ) t = (fun t => q 1 E ↑t) t * ψ t
      show deriv (deriv ψ) t = _
      --> ⊢ deriv (deriv ⇑ψ) t = (fun t => q 1 E ↑t) t * ψ t
      simp only [q]; push_cast; /-> ⊢ deriv (deriv ⇑ψ) t = (1 * I * (↑t ^ 3 + ↑field * ↑t) - E) * ψ t -/ linear_combination -h t)⟩
  have l1 := ψ.toZeroAtInfty.zero_at_infty'
  --> l1 : Tendsto ψ.toZeroAtInfty.toFun (cocompact ℝ) (𝓝 0)
  have l2 := φ.toZeroAtInfty.zero_at_infty'
  --> l2 : Tendsto φ.toZeroAtInfty.toFun (cocompact ℝ) (𝓝 0)
  have ln : Tendsto (fun x : ℝ => -x) (cocompact ℝ) (cocompact ℝ) := (Homeomorph.neg ℝ).map_cocompact.le
  refine ⟨eig_of_real S l1 l2 ne, eig_of_real (F := fun t => star (ψ (-t))) (G := fun t => -star (φ (-t))) (fun t => ⟨?_, ?_⟩)
    (by simpa using (l1.comp ln).star) (by simpa using (l2.comp ln).star.neg) ?_⟩
  --> t : ℝ  ⊢ HasDerivAt (fun t => star (ψ (-t))) ((fun t => -star (φ (-t))) t) t
  · exact ((S (-t)).1.scomp t (hasDerivAt_neg t)).star.congr_deriv (by simp)
  --> t : ℝ
  --> ⊢ HasDerivAt (fun t => -star (φ (-t))) ((fun t => q 1 ((starRingEnd ℂ) E) ↑t) t * (fun t => star (ψ (-t))) t) t
  · exact ((S (-t)).2.scomp t (hasDerivAt_neg t)).star.neg.congr_deriv (by simp [q, -mul_eq_mul_right_iff]; /-> ⊢ (-(I * ((-↑t) ^ 3 + -(↑field * ↑t))) - (starRingEnd ℂ) E) * (starRingEnd ℂ) (ψ (-t)) = (I * (↑t ^ 3 + ↑field * ↑t) - (starRingEnd ℂ) E) * (starRingEnd ℂ) (ψ (-t)) -/ ring)
  --> ⊢ ∃ x, star (ψ (-x)) ≠ 0
  · obtain ⟨x, hx⟩ := ne
    --> ne : ψ ≠ 0;  x : ℝ;  hx : ψ x ≠ 0
    exact ⟨-x, by simpa⟩

lemma Dec.schwartz (hd : Dec f g) (hf : Differentiable ℂ f) (k n : ℕ) :
    ∃ C, ∀ x : ℝ, 0 ≤ x → ‖x‖ ^ k * ‖iteratedDeriv n f x‖ ≤ C := by
  obtain ⟨C, hC⟩ := hd 1 zero_le_one
  --> C : ℝ
  --> hC : ∀ᶠ (x : ℝ) in atTop, ∀ (w : ℂ), ‖w‖ ≤ 1 → nm (f (↑x + w)) (g (↑x + w)) ≤ C * Real.exp (-x)
  have l := (Real.tendsto_pow_mul_exp_neg_atTop_nhds_zero k).const_mul (n.factorial * C)
  --> l : Tendsto (fun x => ↑n.factorial * C * (x ^ k * Real.exp (-x))) atTop (𝓝 (↑n.factorial * C * 0))
  obtain ⟨a, ha⟩ := eventually_atTop.1 (hC.and (l.eventually_le_const (u := 1) (by simp)))
  --> a : ℝ
  --> ha : ∀ (b : ℝ), a ≤ b → (∀ (w : ℂ), ‖w‖ ≤ 1 → nm (f (↑b + w)) (g (↑b + w)) ≤ C * Real.exp (-b)) ∧ ↑n.factorial * C * (b ^ k * Real.exp (-b)) ≤ 1
  have hc : Continuous fun x : ℝ => ‖x‖ ^ k * ‖iteratedDeriv n f x‖ := by
    have := (hf.contDiff (n := n)).continuous_iteratedDeriv' n; /-> this : Continuous (iteratedDeriv n f) -/ fun_prop
  obtain ⟨M, hM⟩ := (isCompact_Icc (a := 0) (b := a)).exists_bound_of_continuousOn hc.continuousOn
  --> M : ℝ;  hM : ∀ x ∈ Icc 0 a, ‖‖x‖ ^ k * ‖iteratedDeriv n f ↑x‖‖ ≤ M
  refine ⟨max M 1, fun x x0 => ?_⟩
  --> x : ℝ;  x0 : 0 ≤ x  ⊢ ‖x‖ ^ k * ‖iteratedDeriv n f ↑x‖ ≤ max M 1
  rcases le_total x a with xa | xa
  --> xa : x ≤ a
  · exact le_max_of_le_left ((le_abs_self _).trans (hM x ⟨x0, xa⟩))
  --> xa : a ≤ x
  have := norm_iteratedDeriv_le_of_forall_mem_sphere_norm_le (c := x) (C := C * Real.exp (-x)) n one_pos hf.diffContOnCl
    fun z hz => by simpa using (nm_left _ _).trans ((ha x xa).1 (z - x) (mem_sphere_iff_norm.1 hz).le)
  --> this : ‖iteratedDeriv n f ↑x‖ ≤ ↑n.factorial * (C * Real.exp (-x)) / 1 ^ n
  rw [one_pow, div_one] at this
  --> this : ‖iteratedDeriv n f ↑x‖ ≤ ↑n.factorial * (C * Real.exp (-x))
  rw [Real.norm_of_nonneg x0]
  --> ⊢ x ^ k * ‖iteratedDeriv n f ↑x‖ ≤ max M 1
  exact le_max_of_le_right (by linarith [mul_le_mul_of_nonneg_left this (pow_nonneg x0 k), (ha x xa).2])

lemma Eig.isEigenvalue (h : Eig E) : IsEigenvalue E := by
  obtain ⟨f, g, S, d1, d2, ne⟩ := h
  --> f g : ℂ → ℂ;  S : Sol 1 E f g;  d1 : Dec f g;  d2 : Dec (fun z => f (-z)) fun z => -g (-z)
  --> ne : ¬(f 0 = 0 ∧ g 0 = 0)
  have hf : Differentiable ℂ f := fun z => (S z).1.differentiableAt
  have it : ∀ n, iteratedDeriv n (fun x : ℝ => f x) = fun x : ℝ => iteratedDeriv n f x := fun n => by
    --> n : ℕ  ⊢ (iteratedDeriv n fun x => f ↑x) = fun x => iteratedDeriv n f ↑x
    induction n with
    --> ⊢ (iteratedDeriv 0 fun x => f ↑x) = fun x => iteratedDeriv 0 f ↑x
    | zero => simp
    | succ n ih =>
      --> ih : (iteratedDeriv n fun x => f ↑x) = fun x => iteratedDeriv n f ↑x
      --> ⊢ (iteratedDeriv (n + 1) fun x => f ↑x) = fun x => iteratedDeriv (n + 1) f ↑x
      ext x
      --> x : ℝ  ⊢ iteratedDeriv (n + 1) (fun x => f ↑x) x = iteratedDeriv (n + 1) f ↑x
      rw [iteratedDeriv_succ, iteratedDeriv_succ, ih]
      --> ⊢ deriv (fun x => iteratedDeriv n f ↑x) x = deriv (iteratedDeriv n f) ↑x
      exact ((hf.contDiff (n := n + 1)).differentiable_iteratedDeriv' n x).hasDerivAt.comp_ofReal.deriv
  have D1 : deriv (fun x : ℝ => f x) = fun x : ℝ => g x := funext fun x => (S.real x).1.deriv
  refine ⟨⟨fun x : ℝ => f x, (hf.contDiff.restrict_scalars ℝ).comp ofRealCLM.contDiff, fun k n => ?_⟩, fun h0 => ?_, fun x => ?_⟩
  --> k n : ℕ  ⊢ ∃ C, ∀ (x : ℝ), ‖x‖ ^ k * ‖iteratedFDeriv ℝ n (fun x => f ↑x) x‖ ≤ C
  · obtain ⟨A, hA⟩ := d1.schwartz hf k n
    --> A : ℝ;  hA : ∀ (x : ℝ), 0 ≤ x → ‖x‖ ^ k * ‖iteratedDeriv n f ↑x‖ ≤ A
    obtain ⟨B, hB⟩ := d2.schwartz (hf.comp differentiable_neg) k n
    --> B : ℝ;  hB : ∀ (x : ℝ), 0 ≤ x → ‖x‖ ^ k * ‖iteratedDeriv n (fun z => f (-z)) ↑x‖ ≤ B
    refine ⟨max A B, fun x => ?_⟩
    --> x : ℝ  ⊢ ‖x‖ ^ k * ‖iteratedFDeriv ℝ n (fun x => f ↑x) x‖ ≤ max A B
    rw [norm_iteratedFDeriv_eq_norm_iteratedDeriv, it]
    --> ⊢ ‖x‖ ^ k * ‖(fun x => iteratedDeriv n f ↑x) x‖ ≤ max A B
    rcases le_total 0 x with hx | hx
    --> hx : 0 ≤ x
    · exact le_max_of_le_left (hA x hx)
    --> hx : x ≤ 0
    · exact le_max_of_le_right (by simpa [iteratedDeriv_comp_neg] using hB (-x) (by linarith))
  --> h0 : { toFun := fun x => f ↑x, smooth' := ⋯, decay' := ⋯ } = 0  ⊢ False
  · have h0 : (fun x : ℝ => f x) = fun _ => 0 := congrArg DFunLike.coe h0
    --> h0 : (fun x => f ↑x) = fun x => 0
    rw [h0] at D1
    --> D1 : (deriv fun x => 0) = fun x => g ↑x
    exact ne ⟨by simpa using congrFun h0 0, by simpa using (congrFun D1 0).symm⟩
  --> x : ℝ
  --> ⊢ -deriv (deriv ⇑{ toFun := fun x => f ↑x, smooth' := ⋯, decay' := ⋯ }) x + I * (↑x ^ 3 + ↑field * ↑x) * { toFun := fun x => f ↑x, smooth' := ⋯, decay' := ⋯ } x = E * { toFun := fun x => f ↑x, smooth' := ⋯, decay' := ⋯ } x
  · show -deriv (deriv fun x : ℝ => f x) x + _ * f x = E * f x
    --> ⊢ -deriv (deriv fun x => f ↑x) x + I * (↑x ^ 3 + ↑field * ↑x) * f ↑x = E * f ↑x
    rw [D1, (S.real x).2.deriv]; simp only [q]; push_cast; /-> ⊢ -((1 * I * (↑x ^ 3 + ↑field * ↑x) - E) * f ↑x) + I * (↑x ^ 3 + ↑field * ↑x) * f ↑x = E * f ↑x -/ ring

end PT
end

/-! The decaying solution depends holomorphically on `E`; a Newton lemma; and a bound on `Im E`. -/
noncomputable section
namespace PT
open Complex Filter Topology Set MeasureTheory Metric Numerics

variable {s : ℝ} {E E' : ℂ} {f g f' g' : ℂ → ℂ}

lemma Sol.cont (S : Sol s E f g) : Continuous f := continuous_iff_continuousAt.2 fun z => (S z).1.continuousAt

lemma dominated {F : ℝ → ℂ} {C : ℝ} (hc : Continuous F) (hb : ∀ x, 0 ≤ x → ‖F x‖ ≤ C * Real.exp (-x)) :
    IntegrableOn F (Ioi 0) ∧ ‖∫ x in Ioi 0, F x‖ ≤ C := by
  have i := (integrableOn_exp_neg_Ioi 0).const_mul C
  --> i : Integrable (fun x => C * Real.exp (-x)) (volume.restrict (Ioi 0))
  have b : ∀ᵐ x ∂volume.restrict (Ioi 0), ‖F x‖ ≤ C * Real.exp (-x) :=
    ae_restrict_of_forall_mem measurableSet_Ioi fun x hx => hb x (le_of_lt hx)
  refine ⟨i.mono' hc.aestronglyMeasurable b, (norm_integral_le_of_norm_le i b).trans ?_⟩
  --> ⊢ ∫ (x : ℝ) in Ioi 0, C * Real.exp (-x) ≤ C
  rw [integral_const_mul, integral_exp_neg_Ioi_zero, mul_one]

lemma pair_bound (H : Facts) (hs : |s| = 1) (S : Sol s E f g) (S' : Sol s E' f' g') (d : Dec f g) (d' : Dec f' g')
    (hE : ‖E‖ ≤ rho) (hE' : ‖E'‖ ≤ rho) {n : ℝ} (hn : nm (f 0) (g 0) ≤ n) (hn' : nm (f' 0) (g' 0) ≤ n) (x : ℝ) (hx : 0 ≤ x) :
    ‖f x * f' x‖ ≤ (CC * n) ^ 2 * Real.exp (-x) := by
  have c1 := one_le_CC ((norm_nonneg _).trans hE)
  --> c1 : 1 ≤ CC
  have n0 := (nm_nonneg _ _).trans hn
  --> n0 : 0 ≤ n
  have h1 : ‖f x‖ ≤ CC * n * 1 := (S.bound H hs d hE hx).trans (by gcongr; /-> ⊢ Real.exp (-x) ≤ 1 -/ simpa)
  have h2 : ‖f' x‖ ≤ CC * n * Real.exp (-x) := (S'.bound H hs d' hE' hx).trans (by gcongr)
  exact (norm_mul_le_of_le h1 h2).trans (le_of_eq (by ring))

lemma pair_integral (H : Facts) (hs : |s| = 1) (S : Sol s E f g) (S' : Sol s E' f' g') (d : Dec f g) (d' : Dec f' g')
    (hE : ‖E‖ ≤ rho) (hE' : ‖E'‖ ≤ rho) {n : ℝ} (hn : nm (f 0) (g 0) ≤ n) (hn' : nm (f' 0) (g' 0) ≤ n) :
    f 0 * g' 0 - g 0 * f' 0 = (E' - E) * (∫ x : ℝ in Ioi 0, f x * f' x) ∧
    ‖f 0 * g' 0 - g 0 * f' 0‖ ≤ ‖E' - E‖ * (CC * n) ^ 2 := by
  obtain ⟨i, b⟩ := dominated (F := fun x : ℝ => f x * f' x) (by have := S.cont; have := S'.cont; /-> this✝ : Continuous f;  this : Continuous f'  ⊢ Continuous fun x => f ↑x * f' ↑x -/ fun_prop)
    (pair_bound H hs S S' d d' hE hE' hn hn')
  --> i : IntegrableOn (fun x => f ↑x * f' ↑x) (Ioi 0) volume
  --> b : ‖∫ (x : ℝ) in Ioi 0, f ↑x * f' ↑x‖ ≤ (CC * n) ^ 2
  have := integral_Ioi_of_hasDerivAt_of_tendsto' (f := fun x : ℝ => f x * g' x - g x * f' x) (fun x _ =>
    (((S.real x).1.mul (S'.real x).2).sub ((S.real x).2.mul (S'.real x).1)).congr_deriv (by simp only [q]; /-> x : ℝ;  x✝ : x ∈ Ici 0  ⊢ g ↑x * g' ↑x + f ↑x * ((↑s * I * (↑x ^ 3 + ↑field * ↑x) - E') * f' ↑x) - ((↑s * I * (↑x ^ 3 + ↑field * ↑x) - E) * f ↑x * f' ↑x + g ↑x * g' ↑x) = (E - E') * (f ↑x * f' ↑x) -/ ring))
    (i.const_mul (E - E')) ((d.real.1.mul d'.real.2).sub (d.real.2.mul d'.real.1))
  --> this : ∫ (x : ℝ) in Ioi 0, (E - E') * (f ↑x * f' ↑x) = 0 * 0 - 0 * 0 - (f ↑0 * g' ↑0 - g ↑0 * f' ↑0)
  rw [integral_const_mul, ofReal_zero] at this
  --> this : (E - E') * ∫ (a : ℝ) in Ioi 0, f ↑a * f' ↑a = 0 * 0 - 0 * 0 - (f 0 * g' 0 - g 0 * f' 0)
  have e : f 0 * g' 0 - g 0 * f' 0 = (E' - E) * (∫ x : ℝ in Ioi 0, f x * f' x) := by linear_combination this
  exact ⟨e, e ▸ norm_mul_le_of_le le_rfl b⟩

lemma family (H : Facts) (hs : |s| = 1) {E1 : ℂ} (R0 : 0 < RR) (hb : ∀ E ∈ ball E1 RR, ‖E‖ ≤ rho) :
    ∃ f g : ℂ → ℂ → ℂ, (∀ E ∈ ball E1 RR, Sol s E (f E) (g E) ∧ Dec (f E) (g E) ∧
      1 / 2 ≤ nm (f E 0) (g E 0) ∧ nm (f E 0) (g E 0) ≤ 2) ∧
      DifferentiableOn ℂ (f · 0) (ball E1 RR) ∧ DifferentiableOn ℂ (g · 0) (ball E1 RR) := by
  have hE1 := hb E1 (mem_ball_self R0)
  --> hE1 : ‖E1‖ ≤ rho
  have c1 := one_le_CC ((norm_nonneg _).trans hE1)
  --> c1 : 1 ≤ CC
  obtain ⟨a, b, S1, d1, n1⟩ := exists_dec hs E1
  --> a b : ℂ → ℂ;  S1 : Sol s E1 a b;  d1 : Dec a b;  n1 : nm (a 0) (b 0) = 1
  obtain ⟨u, v, huv, nuv⟩ : ∃ u v : ℂ, a 0 * v - b 0 * u = 1 ∧ nm u v = 1 := by
    rcases max_choice ‖a 0‖ ‖b 0‖ with e | e <;> rw [nm, e] at n1
    --> n1 : ‖a 0‖ = 1;  e : max ‖a 0‖ ‖b 0‖ = ‖a 0‖
    · have : a 0 ≠ 0 := fun z => by simp [z] at n1
      exact ⟨0, (a 0)⁻¹, by simp [this], by simp [nm, n1]⟩
    --> n1 : ‖b 0‖ = 1;  e : max ‖a 0‖ ‖b 0‖ = ‖b 0‖
    · have : b 0 ≠ 0 := fun z => by simp [z] at n1
      exact ⟨-(b 0)⁻¹, 0, by simp [this], by simp [nm, n1]⟩
  have : ∀ E ∈ ball E1 RR, ∃ (f g : ℂ → ℂ) (t : ℂ), Sol s E f g ∧ Dec f g ∧ ‖t‖ ≤ 1 / 2 ∧ f 0 = a 0 + t * u ∧ g 0 = b 0 + t * v := by
    intro E hE
    --> E : ℂ;  hE : E ∈ ball E1 RR
    obtain ⟨f, g, S, d, n⟩ := exists_dec hs E
    --> f g : ℂ → ℂ;  S : Sol s E f g;  d : Dec f g;  n : nm (f 0) (g 0) = 1
    have hw : ‖a 0 * g 0 - b 0 * f 0‖ ≤ 1 / 4 :=
      calc _ ≤ _ := (pair_integral H hs S1 S d1 d hE1 (hb E hE) n1.le n.le).2
        _ ≤ RR * (CC * 1) ^ 2 := by gcongr; /-> ⊢ ‖E - E1‖ ≤ RR -/ exact (mem_ball_iff_norm.1 hE).le
        _ = _ := by unfold RR; /-> ⊢ 1 / (4 * CC ^ 2) * (CC * 1) ^ 2 = 1 / 4 -/ field_simp
    have e1 : f 0 = (f 0 * v - g 0 * u) * a 0 + (a 0 * g 0 - b 0 * f 0) * u := by linear_combination -f 0 * huv
    have e2 : g 0 = (f 0 * v - g 0 * u) * b 0 + (a 0 * g 0 - b 0 * f 0) * v := by linear_combination -g 0 * huv
    generalize f 0 * v - g 0 * u = l at *
    --> l : ℂ;  e1 : f 0 = l * a 0 + (a 0 * g 0 - b 0 * f 0) * u
    --> e2 : g 0 = l * b 0 + (a 0 * g 0 - b 0 * f 0) * v
    generalize a 0 * g 0 - b 0 * f 0 = w at *
    --> w : ℂ;  hw : ‖w‖ ≤ 1 / 4;  e1 : f 0 = l * a 0 + w * u;  e2 : g 0 = l * b 0 + w * v
    have tri : nm (l * a 0 + w * u) (l * b 0 + w * v) ≤ nm (l * a 0) (l * b 0) + nm (w * u) (w * v) :=
      norm_add_le (l * a 0, l * b 0) (w * u, w * v)
    rw [← e1, ← e2, nm_mul, nm_mul, n, n1, nuv] at tri
    --> tri : 1 ≤ ‖l‖ * 1 + ‖w‖ * 1
    have l0 : 0 < ‖l‖ := by linarith
    have := norm_pos_iff.1 l0
    --> this : l ≠ 0
    exact ⟨_, _, w / l, S.smul l⁻¹, d.smul l⁻¹, by rw [norm_div, div_le_iff₀ l0]; /-> ⊢ ‖w‖ ≤ 1 / 2 * ‖l‖ -/ linarith,
      by rw [e1]; field_simp, by rw [e2]; /-> ⊢ l⁻¹ * (l * b 0 + w * v) = b 0 + w / l * v -/ field_simp⟩
  choose! f g t S d ht hf hg using this
  --> f g : ℂ → ℂ → ℂ;  t : ℂ → ℂ;  S : ∀ E ∈ ball E1 RR, Sol s E (f E) (g E)
  --> d : ∀ E ∈ ball E1 RR, Dec (f E) (g E);  ht : ∀ E ∈ ball E1 RR, ‖t E‖ ≤ 1 / 2
  --> hf : ∀ E ∈ ball E1 RR, f E 0 = a 0 + t E * u;  hg : ∀ E ∈ ball E1 RR, g E 0 = b 0 + t E * v
  have n : ∀ E ∈ ball E1 RR, 1 / 2 ≤ nm (f E 0) (g E 0) ∧ nm (f E 0) (g E 0) ≤ 2 := fun E hE => by
    --> E : ℂ;  hE : E ∈ ball E1 RR  ⊢ 1 / 2 ≤ nm (f E 0) (g E 0) ∧ nm (f E 0) (g E 0) ≤ 2
    have tri : |nm (f E 0) (g E 0) - nm (a 0) (b 0)| ≤ nm (f E 0 - a 0) (g E 0 - b 0) :=
      abs_norm_sub_norm_le (f E 0, g E 0) (a 0, b 0)
    rw [sub_eq_of_eq_add' (hf E hE), sub_eq_of_eq_add' (hg E hE), nm_mul, nuv, n1, abs_le] at tri
    --> tri : -(‖t E‖ * 1) ≤ nm (f E 0) (g E 0) - 1 ∧ nm (f E 0) (g E 0) - 1 ≤ ‖t E‖ * 1
    constructor <;> linarith [ht E hE]
  have key : ∀ E ∈ ball E1 RR, ∀ E' ∈ ball E1 RR,
      t E' - t E = (E' - E) * (∫ x : ℝ in Ioi 0, f E x * f E' x) ∧ ‖t E' - t E‖ ≤ ‖E' - E‖ * (CC * 2) ^ 2 := fun E hE E' hE' => by
    --> E : ℂ;  hE : E ∈ ball E1 RR;  E' : ℂ;  hE' : E' ∈ ball E1 RR
    --> ⊢ t E' - t E = (E' - E) * ∫ (x : ℝ) in Ioi 0, f E ↑x * f E' ↑x ∧ ‖t E' - t E‖ ≤ ‖E' - E‖ * (CC * 2) ^ 2
    rw [show t E' - t E = f E 0 * g E' 0 - g E 0 * f E' 0 by
      rw [hf E hE, hf E' hE', hg E hE, hg E' hE']; /-> ⊢ t E' - t E = (a 0 + t E * u) * (b 0 + t E' * v) - (b 0 + t E * v) * (a 0 + t E' * u) -/ linear_combination (t E - t E') * huv]
    --> ⊢ f E 0 * g E' 0 - g E 0 * f E' 0 = … ∧ ‖f E 0 * g E' 0 - g E 0 * f E' 0‖ ≤ ‖E' - E‖ * (CC * 2) ^ 2
    exact pair_integral H hs (S E hE) (S E' hE') (d E hE) (d E' hE') (hb E hE) (hb E' hE') (n E hE).2 (n E' hE').2
  have dt : DifferentiableOn ℂ t (ball E1 RR) := fun E hE => by
    --> E : ℂ;  hE : E ∈ ball E1 RR  ⊢ DifferentiableWithinAt ℂ t (ball E1 RR) E
    have near : ∀ᶠ E' in 𝓝 E, E' ∈ ball E1 RR := isOpen_ball.mem_nhds hE
    have ct : ContinuousAt t E := (LipschitzOnWith.of_dist_le' (K := (CC * 2) ^ 2) (s := ball E1 RR) fun x hx y hy => by
      --> x : ℂ;  hx : x ∈ ball E1 RR;  y : ℂ;  hy : y ∈ ball E1 RR
      --> ⊢ dist (t x) (t y) ≤ (CC * 2) ^ 2 * dist x y
      rw [dist_eq_norm, dist_eq_norm, mul_comm]; exact (key y hy x hx).2).continuousOn.continuousAt near
    have ci : ContinuousAt (fun E' => ∫ x : ℝ in Ioi 0, f E x * f E' x) E := by
      refine continuousAt_of_dominated (near.mono fun E' hE' => Continuous.aestronglyMeasurable ?_)
        (near.mono fun E' hE' => ae_restrict_of_forall_mem measurableSet_Ioi fun x hx =>
          pair_bound H hs (S E hE) (S E' hE') (d E hE) (d E' hE') (hb E hE) (hb E' hE') (n E hE).2 (n E' hE').2 x (le_of_lt hx))
        ((integrableOn_exp_neg_Ioi 0).const_mul _) (Eventually.of_forall fun x => continuousAt_const.mul ?_)
      --> E' : ℂ;  hE' : E' ∈ ball E1 RR  ⊢ Continuous fun x => f E ↑x * f E' ↑x
      · have := (S E hE).cont; have := (S E' hE').cont; /-> this✝ : Continuous (f E);  this : Continuous (f E') -/ fun_prop
      --> x : ℝ  ⊢ ContinuousAt (fun x_1 => f x_1 ↑x) E
      · have : ContinuousAt (fun E => (a 0 + t E * u) * ser (cf s 1 0 E) x + (b 0 + t E * v) * ser (cf s 0 1 E) x) E :=
          (ContinuousAt.mul (by fun_prop) (ser_cont s 1 0 x).continuousAt).add
            (ContinuousAt.mul (by fun_prop) (ser_cont s 0 1 x).continuousAt)
        refine this.congr (near.mono fun E' hE' => ?_)
        --> E' : ℂ;  hE' : E' ∈ ball E1 RR
        --> ⊢ (fun E => (a 0 + t E * u) * ser (cf s 1 0 E) ↑x + (b 0 + t E * v) * ser (cf s 0 1 E) ↑x) E' = (fun x_1 => f x_1 ↑x) E'
        simpa [hf E' hE', hg E' hE'] using ((S E' hE').real.expand x).1.symm
    refine (hasDerivAt_iff_tendsto_slope.2 ((ci.tendsto.mono_left nhdsWithin_le_nhds).congr' ?_)).differentiableAt.differentiableWithinAt
    --> ⊢ (fun E' => ∫ (x : ℝ) in Ioi 0, f E ↑x * f E' ↑x) =ᶠ[𝓝[≠] E] slope t E
    filter_upwards [nhdsWithin_le_nhds near, self_mem_nhdsWithin] with E' hE' ne
    --> E' : ℂ;  hE' : E' ∈ ball E1 RR;  ne : E' ∈ {E}ᶜ
    --> ⊢ ∫ (x : ℝ) in Ioi 0, f E ↑x * f E' ↑x = slope t E E'
    rw [slope_def_field, (key E hE E' hE').1, mul_div_cancel_left₀ _ (sub_ne_zero.2 ne)]
  exact ⟨f, g, fun E hE => ⟨S E hE, d E hE, n E hE⟩, ((dt.mul_const u).const_add _).congr hf, ((dt.mul_const v).const_add _).congr hg⟩

lemma dslope_bound {F : ℂ → ℂ} {a : ℂ} {R M : ℝ} (R0 : 0 < R) (d : DifferentiableOn ℂ F (ball a R))
    (b : ∀ z ∈ ball a R, ‖F z‖ ≤ M) :
    DifferentiableOn ℂ (dslope F a) (ball a R) ∧ ∀ z ∈ ball a R, ‖dslope F a z‖ ≤ (M + M) / R :=
  ⟨(differentiableOn_dslope (ball_mem_nhds a R0)).2 d, fun _ => norm_dslope_le_div_of_mapsTo_ball d fun z hz =>
    mem_closedBall_iff_norm.2 (norm_sub_le_of_le (b z hz) (b a (mem_ball_self R0)))⟩

lemma newton {F : ℂ → ℂ} {a b : ℂ} {R r c η : ℝ} (d : DifferentiableOn ℂ F (ball a R)) (bd : ∀ z ∈ ball a R, ‖F z‖ ≤ 8)
    (c0 : 0 < c) (r0 : 0 < r) (rR : r < R) (hr : r = c * R ^ 2 / 32) (ha : ‖F a‖ ≤ η) (hη : 3 * η ≤ c * r)
    (hb : ‖b - a‖ = r) (Fb : 4 * c * r ≤ ‖F b‖) :
    (∀ z, ‖z - a‖ ≤ r → F z = 0 → ‖z - a‖ ≤ η / c) ∧ ∃ z, ‖z - a‖ ≤ r ∧ F z = 0 := by
  have R0 := r0.trans rR
  --> R0 : 0 < R
  obtain ⟨d1, b1⟩ := dslope_bound R0 d bd
  --> d1 : DifferentiableOn ℂ (dslope F a) (ball a R);  b1 : ∀ z ∈ ball a R, ‖dslope F a z‖ ≤ (8 + 8) / R
  obtain ⟨-, b2⟩ := dslope_bound R0 d1 b1
  --> b2 : ∀ z ∈ ball a R, ‖dslope (dslope F a) a z‖ ≤ ((8 + 8) / R + (8 + 8) / R) / R
  have sl : ∀ (F : ℂ → ℂ) z, ‖F z - F a‖ = ‖z - a‖ * ‖dslope F a z‖ := fun F z => by
    --> d : DifferentiableOn ℂ F✝ (ball a R);  bd : ∀ z ∈ ball a R, ‖F✝ z‖ ≤ 8;  ha : ‖F✝ a‖ ≤ η
    --> Fb : 4 * c * r ≤ ‖F✝ b‖;  d1 : DifferentiableOn ℂ (dslope F✝ a) (ball a R)
    --> b1 : ∀ z ∈ ball a R, ‖dslope F✝ a z‖ ≤ (8 + 8) / R
    --> b2 : ∀ z ∈ ball a R, ‖dslope (dslope F✝ a) a z‖ ≤ ((8 + 8) / R + (8 + 8) / R) / R;  z : ℂ
    --> ⊢ ‖F z - F a‖ = ‖z - a‖ * ‖dslope F a z‖
    rw [← sub_smul_dslope, norm_smul]
  have close : ∀ z, ‖z - a‖ ≤ r → |‖dslope F a z‖ - ‖dslope F a a‖| ≤ c := fun z hz =>
    calc _ ≤ _ := abs_norm_sub_norm_le _ _
      _ ≤ r * _ := (sl _ z).trans_le (mul_le_mul hz (b2 z (mem_ball_iff_norm.2 (hz.trans_lt rR))) (norm_nonneg _) r0.le)
      _ = c := by rw [hr]; field_simp; /-> ⊢ 8 * (1 + 1) ^ 2 = 32 -/ ring
  have h3 : 3 * c ≤ ‖dslope F a b‖ := by
    have := sl F b
    --> this : ‖F b - F a‖ = ‖b - a‖ * ‖dslope F a b‖
    rw [hb] at this
    --> this : ‖F b - F a‖ = r * ‖dslope F a b‖
    nlinarith [norm_sub_norm_le (F b) (F a)]
  have low : ∀ z, ‖z - a‖ ≤ r → ‖z - a‖ * c ≤ ‖F z‖ + η := fun z hz => by
    --> z : ℂ;  hz : ‖z - a‖ ≤ r  ⊢ ‖z - a‖ * c ≤ ‖F z‖ + η
    have : c ≤ ‖dslope F a z‖ := by linarith [abs_le.1 (close z hz), abs_le.1 (close b hb.le)]
    nlinarith [sl F z, norm_sub_le (F z) (F a), norm_nonneg (z - a)]
  refine ⟨fun z hz F0 => (le_div_iff₀ c0).2 (by simpa [F0] using low z hz), ?_⟩
  --> ⊢ ∃ z, ‖z - a‖ ≤ r ∧ F z = 0
  by_contra! ne
  --> ne : ∀ (z : ℂ), ‖z - a‖ ≤ r → F z ≠ 0  ⊢ False
  have cr := mul_pos c0 r0
  --> cr : 0 < c * r
  have di : DiffContOnCl ℂ (fun z => (F z)⁻¹) (ball a r) :=
    ((d.mono (closedBall_subset_ball rR)).inv fun z hz => ne z (mem_closedBall_iff_norm.1 hz)).diffContOnCl_ball subset_rfl
  have := norm_le_of_forall_mem_frontier_norm_le isBounded_ball di (C := (c * r / 2)⁻¹) (fun z hz => by
    --> z : ℂ;  hz : z ∈ frontier (ball a r)  ⊢ ‖(F z)⁻¹‖ ≤ (c * r / 2)⁻¹
    have hz := mem_sphere_iff_norm.1 (frontier_ball_subset_sphere hz)
    --> hz : ‖z - a‖ = r
    have := low z hz.le
    --> this : ‖z - a‖ * c ≤ ‖F z‖ + η
    rw [norm_inv]; gcongr; rw [hz] at this; linarith) (subset_closure (mem_ball_self r0))
  --> this : ‖(F a)⁻¹‖ ≤ (c * r / 2)⁻¹
  rw [norm_inv, inv_le_inv₀ (norm_pos_iff.2 (ne a (by simpa using r0.le))) (by positivity)] at this
  --> this : c * r / 2 ≤ ‖F a‖
  linarith

lemma q_shift (hs : |s| = 1) (E : ℂ) (γ t : ℝ) :
    (q s E (t + -(s * I * γ))).re = 3 * γ * t ^ 2 - γ ^ 3 + field * γ - E.re ∧
    (q s E (t + -(s * I * γ))).im = s * (t ^ 3 + (field - 3 * γ ^ 2) * t) - E.im := by
  rcases (abs_eq zero_le_one).1 hs with rfl | rfl <;> constructor <;> simp [q, pow_succ] <;> ring

/-- No multiplier on a horizontal line is positive everywhere. -/
lemma Eig.multiplier (e : Eig E) (w : ℂ) (c k : ℝ)
    (pos : ∀ t : ℝ, k ^ 2 / 4 < (q 1 E (t + w)).re + (k * t - c) * (q 1 E (t + w)).im) : False := by
  obtain ⟨f, g, S, d1, d2, ne⟩ := e
  --> f g : ℂ → ℂ;  S : Sol 1 E f g;  d1 : Dec f g;  d2 : Dec (fun z => f (-z)) fun z => -g (-z)
  --> ne : ¬(f 0 = 0 ∧ g 0 = 0)
  have T := S.horiz w
  --> T : SolR (fun t => q 1 E (↑t + w)) (fun t => f (↑t + w)) fun t => g (↑t + w)
  have D := fun t => (T.dP t).fun_add ((((hasDerivAt_id' t).const_mul k).sub_const c).fun_mul (T.dJ t))
  --> D : ∀ (t : ℝ), HasDerivAt (fun i => PP (f (↑i + w)) (g (↑i + w)) + (k * i - c) * JJ (f (↑i + w)) (g (↑i + w))) (PP (g (↑t + w)) (g (↑t + w)) + (q 1 E (↑t + w)).re * PP (f (↑t + w)) (f (↑t + w)) + (k * 1 * JJ (f (↑t + w)) (g (↑t + w)) + (k * t - c) * ((q 1 E (↑t + w)).im * PP (f (↑t + w)) (f (↑t + w))))) t
  have lim : ∀ {f g : ℂ → ℂ}, Dec f g → ∀ (w : ℂ) (k : ℝ),
      Tendsto (fun t : ℝ => PP (f (t + w)) (g (t + w)) + (k * t - c) * JJ (f (t + w)) (g (t + w))) atTop (𝓝 0) := by
    intro f g d w k
    --> pos : ∀ (t : ℝ), k✝ ^ 2 / 4 < (q 1 E (↑t + w✝)).re + (k✝ * t - c) * (q 1 E (↑t + w✝)).im
    --> S : Sol 1 E f✝ g✝;  d1 : Dec f✝ g✝;  d2 : Dec (fun z => f✝ (-z)) fun z => -g✝ (-z)
    --> ne : ¬(f✝ 0 = 0 ∧ g✝ 0 = 0)
    --> T : SolR (fun t => q 1 E (↑t + w✝)) (fun t => f✝ (↑t + w✝)) fun t => g✝ (↑t + w✝)
    --> D : ∀ (t : ℝ), HasDerivAt (fun i => PP (f✝ (↑i + w✝)) (g✝ (↑i + w✝)) + (k✝ * i - c) * JJ (f✝ (↑i + w✝)) (g✝ (↑i + w✝))) (PP (g✝ (↑t + w✝)) (g✝ (↑t + w✝)) + (q 1 E (↑t + w✝)).re * PP (f✝ (↑t + w✝)) (f✝ (↑t + w✝)) + (k✝ * 1 * JJ (f✝ (↑t + w✝)) (g✝ (↑t + w✝)) + (k✝ * t - c) * ((q 1 E (↑t + w✝)).im * PP (f✝ (↑t + w✝)) (f✝ (↑t + w✝))))) t
    --> d : Dec f g
    have := (tendsto_flux (-c) (d.tendsto w).1 (d.tendsto w).2).add
      ((tendsto_JJ (d.tendsto_pow w 1).1 (d.tendsto w).2).const_mul k)
    --> this : Tendsto (fun x => flux (-c) (f (↑x + w)) (g (↑x + w)) + k * JJ (↑x ^ 1 * f (↑x + w)) (g (↑x + w))) atTop (𝓝 (0 + k * 0))
    rw [mul_zero, add_zero] at this
    --> this : Tendsto (fun x => flux (-c) (f (↑x + w)) (g (↑x + w)) + k * JJ (↑x ^ 1 * f (↑x + w)) (g (↑x + w))) atTop (𝓝 0)
    exact this.congr fun t => by simp [flux, JJ]; /-> t : ℝ  ⊢ PP (f (↑t + w)) (g (↑t + w)) + -(c * ((f (↑t + w)).re * (g (↑t + w)).im - (f (↑t + w)).im * (g (↑t + w)).re)) + k * (t * (f (↑t + w)).re * (g (↑t + w)).im - t * (f (↑t + w)).im * (g (↑t + w)).re) = PP (f (↑t + w)) (g (↑t + w)) + (k * t - c) * ((f (↑t + w)).re * (g (↑t + w)).im - (f (↑t + w)).im * (g (↑t + w)).re) -/ ring
  have l2 := ((lim d2 (-w) (-k)).comp tendsto_neg_atBot_atTop).neg
  --> l2 : Tendsto (fun x => -((fun t => PP (f (-(↑t + -w))) (-g (-(↑t + -w))) + (-k * t - c) * JJ (f (-(↑t + -w))) (-g (-(↑t + -w)))) ∘ Neg.neg) x) atBot (𝓝 (-0))
  rw [neg_zero] at l2
  --> l2 : Tendsto … atBot (𝓝 0)
  have mono := monotone_of_hasDerivAt_nonneg D fun t => by
    --> t : ℝ
    --> ⊢ 0 t ≤ PP (g (↑t + w)) (g (↑t + w)) + (q 1 E (↑t + w)).re * PP (f (↑t + w)) (f (↑t + w)) + (k * 1 * JJ (f (↑t + w)) (g (↑t + w)) + (k * t - c) * ((q 1 E (↑t + w)).im * PP (f (↑t + w)) (f (↑t + w))))
    simp only [Pi.zero_apply]
    --> ⊢ 0 ≤ PP (g (↑t + w)) (g (↑t + w)) + (q 1 E (↑t + w)).re * PP (f (↑t + w)) (f (↑t + w)) + (k * 1 * JJ (f (↑t + w)) (g (↑t + w)) + (k * t - c) * ((q 1 E (↑t + w)).im * PP (f (↑t + w)) (f (↑t + w))))
    linarith [square (f (t + w)) (g (t + w)) 0 (k / 2), mul_le_mul_of_nonneg_right (pos t).le (PP_nonneg (f (t + w)))]
  --> mono : Monotone fun i => PP (f (↑i + w)) (g (↑i + w)) + (k * i - c) * JJ (f (↑i + w)) (g (↑i + w))
  have zero : ∀ t : ℝ, PP (f (t + w)) (g (t + w)) + (k * t - c) * JJ (f (t + w)) (g (t + w)) = 0 := fun t =>
    le_antisymm (mono.ge_of_tendsto (lim d1 w k) t) (mono.le_of_tendsto (l2.congr fun t => by simp [PP, JJ, add_comm w]; ring) t)
  have f0 : ∀ t : ℝ, f (t + w) = 0 := fun t => by
    --> t : ℝ  ⊢ f (↑t + w) = 0
    have := D t
    --> this : HasDerivAt (fun i => PP (f (↑i + w)) (g (↑i + w)) + (k * i - c) * JJ (f (↑i + w)) (g (↑i + w))) (PP (g (↑t + w)) (g (↑t + w)) + (q 1 E (↑t + w)).re * PP (f (↑t + w)) (f (↑t + w)) + (k * 1 * JJ (f (↑t + w)) (g (↑t + w)) + (k * t - c) * ((q 1 E (↑t + w)).im * PP (f (↑t + w)) (f (↑t + w))))) t
    simp only [zero] at this
    --> this : HasDerivAt (fun i => 0) … t
    have := this.unique (hasDerivAt_const t 0)
    --> this : PP (g (↑t + w)) (g (↑t + w)) + (q 1 E (↑t + w)).re * PP (f (↑t + w)) (f (↑t + w)) + (k * 1 * JJ (f (↑t + w)) (g (↑t + w)) + (k * t - c) * ((q 1 E (↑t + w)).im * PP (f (↑t + w)) (f (↑t + w)))) = 0
    by_contra ne
    --> ne : ¬f (↑t + w) = 0  ⊢ False
    have p : 0 < PP (f (t + w)) (f (t + w)) := by rw [PP_self]; /-> ⊢ 0 < ‖f (↑t + w)‖ ^ 2 -/ positivity
    linarith [square (f (t + w)) (g (t + w)) 0 (k / 2), mul_lt_mul_of_pos_right (pos t) p]
  have g0 := (T 0).1
  --> g0 : HasDerivAt (fun t => f (↑t + w)) ((fun t => g (↑t + w)) 0) 0
  simp only [f0] at g0
  --> g0 : HasDerivAt (fun t => 0) (g (↑0 + w)) 0
  have g0 := g0.unique (hasDerivAt_const 0 0)
  --> g0 : g (↑0 + w) = 0
  have f0 := f0 0
  --> f0 : f (↑0 + w) = 0
  simp only [ofReal_zero, zero_add] at f0 g0
  --> f0 : f w = 0;  g0 : g w = 0
  exact ne ⟨by simpa [f0, g0] using (S.wronskian (cf_sol 1 0 1 E) w).symm, by simpa [f0, g0] using (S.wronskian (cf_sol 1 1 0 E) w).symm⟩

lemma Eig.norm_le (H : Facts) (e : Eig E) (re : E.re ≤ Er) (im : 0 ≤ E.im) : ‖E‖ ≤ rho := by
  obtain ⟨-, -, ⟨b0, g0, disc, p⟩, ⟨r0, i0, r1, r2⟩, -⟩ := H
  --> b0 : 0 < beta;  g0 : 0 < ag;  disc : ak ^ 2 ≤ 12 * ag * Numerics.ae;  p : psd 3 fun i j => gram i j
  --> r0 : 0 ≤ Er;  i0 : 0 ≤ Ei;  r1 : Er + Ei + 1 ≤ rho;  r2 : Er ^ 2 + beta ^ 2 ≤ rho ^ 2
  have h1 : 0 ≤ E.re := by
    by_contra! lt
    --> lt : E.re < 0  ⊢ False
    exact e.multiplier (-((1 : ℝ) * I * (0 : ℝ))) 0 0 fun t => by rw [(q_shift abs_one E 0 t).1]; /-> t : ℝ  ⊢ 0 ^ 2 / 4 < 3 * 0 * t ^ 2 - 0 ^ 3 + field * 0 - E.re + (0 * t - 0) * (q 1 E (↑t + -(↑1 * I * ↑0))).im -/ simpa
  have h2 : E.im ≤ Numerics.beta := by
    by_contra! lt
    --> lt : beta < E.im  ⊢ False
    have y0 := b0.trans lt
    --> y0 : 0 < E.im
    refine e.multiplier (-((1 : ℝ) * I * ag)) (ac / E.im) (ak / E.im) fun t => ?_
    --> t : ℝ
    --> ⊢ (ak / E.im) ^ 2 / 4 < (q 1 E (↑t + -(↑1 * I * ↑ag))).re + (ak / E.im * t - ac / E.im) * (q 1 E (↑t + -(↑1 * I * ↑ag))).im
    rw [(q_shift abs_one E ag t).1, (q_shift abs_one E ag t).2, ← h_eq]
    --> ⊢ (ak / E.im) ^ 2 / 4 < 3 * ag * t ^ 2 - ag ^ 3 + h * ag - E.re + (ak / E.im * t - ac / E.im) * (1 * (t ^ 3 + (h - 3 * ag ^ 2) * t) - E.im)
    have p0 : 0 ≤ 3 * ag * t ^ 2 - ak * t + ae := by nlinarith only [sq_nonneg (6 * ag * t - ak), disc, g0]
    have p1 := p (t ^ ·)
    simp [Finset.sum_range_succ, gram] at p1
    --> p1 : 0 ≤ beta * Numerics.ae + (-(beta * ak) - ac * ah) * t + az * t ^ 2 + (t * (3 * ag * beta + ak * ah - az) * t + -(t * ac * t ^ 2)) + t ^ 2 * ak * t ^ 2
    have p2 : 0 ≤ (E.im * (3 * ag * t ^ 2 - ak * t + ae) + (ak * t - ac) * (t ^ 3 + ah * t)) / E.im :=
      div_nonneg (by linarith [mul_le_mul_of_nonneg_right lt.le p0]) im
    have p3 : (ak / E.im) ^ 2 ≤ (ak / Numerics.beta) ^ 2 := by rw [div_pow, div_pow]; /-> ⊢ ak ^ 2 / E.im ^ 2 ≤ ak ^ 2 / beta ^ 2 -/ gcongr
    rw [show (E.im * (3 * ag * t ^ 2 - ak * t + ae) + (ak * t - ac) * (t ^ 3 + ah * t)) / E.im =
      3 * ag * t ^ 2 + ae - ac + (ak / E.im * t - ac / E.im) * (1 * (t ^ 3 + (h - 3 * ag ^ 2) * t) - E.im) by
        unfold ah; field_simp; ring, Numerics.ae] at p2
    --> p2 : 0 ≤ 3 * ag * t ^ 2 + (ac - ag ^ 3 + h * ag - Er - (ak / beta) ^ 2 / 4 - 1 / 100) - ac + (ak / E.im * t - ac / E.im) * (1 * (t ^ 3 + (h - 3 * ag ^ 2) * t) - E.im)
    linarith
  refine le_of_sq_le_sq ?_ (by linarith)
  --> ⊢ ‖E‖ ^ 2 ≤ rho ^ 2
  rw [← PP_self, PP]; /-> ⊢ E.re * E.re + E.im * E.im ≤ rho ^ 2 -/ nlinarith

end PT
end

/-! The moments of a decaying solution along a shifted line: their recursion, and bounds on them. -/
noncomputable section
namespace PT
open Complex Filter Topology Set MeasureTheory Numerics

variable {s : ℝ} {f g : ℂ → ℂ}

def E1 : ℂ := ⟨Er, Ei⟩

lemma norm_E1 (H : Facts) : ‖E1‖ + 1 ≤ rho := by
  obtain ⟨-, -, -, ⟨r0, i0, r1, -⟩, -⟩ := H
  --> r0 : 0 ≤ Er;  i0 : 0 ≤ Ei;  r1 : Er + Ei + 1 ≤ rho
  have : ‖E1‖ ≤ |Er| + |Ei| := norm_le_abs_re_add_abs_im E1
  rw [abs_of_nonneg r0, abs_of_nonneg i0] at this; /-> this : ‖E1‖ ≤ Er + Ei -/ linarith

lemma corner {a b x y c : ℝ} (h1 : a ≤ x) (h2 : x ≤ b) (ha : c ≤ a * y) (hb : c ≤ b * y) : c ≤ x * y := by
  rcases le_total 0 y with h | h <;> nlinarith

lemma grid_le (H : Facts) : ∀ k ≤ nG, grid 0 ≤ grid k := by
  obtain ⟨-, -, -, -, -, -, -, -, hk, -⟩ := H
  --> hk : ∀ k < nG, grid k ≤ grid (k + 1) ∧ ∀ a < 2, ∀ b < 2, ∀ c < 2, needs k ≤ tilt (grid (k + a)) * (grid (k + b) * (grid (k + c) ^ 2 + gh))
  intro k
  --> k : ℕ  ⊢ k ≤ nG → grid 0 ≤ grid k
  induction k with
  --> ⊢ 0 ≤ nG → grid 0 ≤ grid 0
  | zero => simp
  --> ih : k ≤ nG → grid 0 ≤ grid k  ⊢ k + 1 ≤ nG → grid 0 ≤ grid (k + 1)
  | succ k ih => exact fun h => (ih (by omega)).trans (hk k h).1

lemma cells (H : Facts) {k : ℕ} (hk : k ≤ nG) : ∀ t, grid k ≤ t → 1 + (k : ℝ) ^ 2 + (k * |tilt t| + tk / td ^ 2 / 2) ^ 2 + |tilt t| * Ei
    - (3 * gam * t ^ 2 - gam ^ 3 + h * gam - Er) ≤ tilt t * (t * (t ^ 2 + gh)) := by
  obtain ⟨-, -, -, ⟨-, i0, -⟩, -, -, -, ⟨g0, -, -, k0, d0, t0, e1, e2, e3⟩, cell, -⟩ := id H
  --> i0 : 0 ≤ Ei;  g0 : 0 ≤ gam;  k0 : 0 ≤ tk;  d0 : 0 < td;  t0 : 0 ≤ grid 0;  e1 : 0 ≤ tilt (grid nG)
  --> e2 : 0 ≤ grid nG ^ 2 + gh;  e3 : need nG tc ≤ tilt (grid nG) * (grid nG * (grid nG ^ 2 + gh))
  --> cell : ∀ k < nG, grid k ≤ grid (k + 1) ∧ ∀ a < 2, ∀ b < 2, ∀ c < 2, needs k ≤ tilt (grid (k + a)) * (grid (k + b) * (grid (k + c) ^ 2 + gh))
  induction hk using Nat.decreasingInduction with
  | self =>
    --> ⊢ ∀ (t : ℝ), grid nG ≤ t → 1 + ↑nG ^ 2 + (↑nG * |tilt t| + tk / td ^ 2 / 2) ^ 2 + |tilt t| * Ei - … ≤ tilt t * (t * (t ^ 2 + gh))
    intro t ht
    --> t : ℝ;  ht : grid nG ≤ t
    have a0 := t0.trans (grid_le H _ le_rfl)
    --> a0 : 0 ≤ grid nG
    have t0 := a0.trans ht
    --> t0 : 0 ≤ t
    have h1 : tilt (grid nG) ≤ tilt t := by unfold tilt; /-> ⊢ tc - tk / (grid nG + td) ≤ tc - tk / (t + td) -/ gcongr
    have h0 := e1.trans h1
    --> h0 : 0 ≤ tilt t
    have h2 : |tilt t| ≤ tc := by rw [abs_of_nonneg h0]; /-> ⊢ tilt t ≤ tc -/ exact sub_le_self _ (by positivity)
    exact le_trans (by unfold need; gcongr) (e3.trans (by gcongr))
  | of_succ k hk ih =>
    --> hk : k < nG
    --> ih : ∀ (t : ℝ), grid (k + 1) ≤ t → 1 + ↑(k + 1) ^ 2 + (↑(k + 1) * |tilt t| + tk / td ^ 2 / 2) ^ 2 + |tilt t| * Ei - (3 * gam * t ^ 2 - gam ^ 3 + h * gam - Er) ≤ tilt t * (t * (t ^ 2 + gh))
    intro t ht
    --> t : ℝ;  ht : grid k ≤ t
    rcases le_total (grid (k + 1)) t with hb | hb
    --> hb : grid (k + 1) ≤ t
    · exact le_trans (by gcongr <;> omega) (ih t hb)
    --> hb : t ≤ grid (k + 1)
    have a0 := t0.trans (grid_le H _ hk.le)
    --> a0 : 0 ≤ grid k
    have t0 := a0.trans ht
    --> t0 : 0 ≤ t
    have h1 : tilt (grid k) ≤ tilt t := by unfold tilt; /-> ⊢ tc - tk / (grid k + td) ≤ tc - tk / (t + td) -/ gcongr
    have h2 : tilt t ≤ tilt (grid (k + 1)) := by unfold tilt; /-> ⊢ tc - tk / (t + td) ≤ tc - tk / (grid (k + 1) + td) -/ gcongr
    have h3 := abs_le_max_abs_abs h1 h2
    --> h3 : |tilt t| ≤ max |tilt (grid k)| |tilt (grid (k + 1))|
    have c1 : ∀ a < 2, ∀ b < 2, needs k ≤ (t ^ 2 + gh) * (tilt (grid (k + a)) * grid (k + b)) := fun a ha b hb' =>
      corner (a := grid (k + 0) ^ 2 + gh) (b := grid (k + 1) ^ 2 + gh) (by rw [add_zero]; gcongr) (by gcongr)
        (((cell k hk).2 a ha b hb' 0 (by omega)).trans_eq (by ring)) (((cell k hk).2 a ha b hb' 1 (by omega)).trans_eq (by ring))
    have c2 : ∀ a < 2, needs k ≤ tilt (grid (k + a)) * (t * (t ^ 2 + gh)) := fun a ha => by
      --> a : ℕ;  ha : a < 2  ⊢ needs k ≤ tilt (grid (k + a)) * (t * (t ^ 2 + gh))
      rw [mul_left_comm]
      --> ⊢ needs k ≤ t * (tilt (grid (k + a)) * (t ^ 2 + gh))
      exact corner ht hb ((c1 a ha 0 (by omega)).trans_eq (by rw [add_zero]; ring)) ((c1 a ha 1 (by omega)).trans_eq (by ring))
    exact le_trans (by unfold needs need; gcongr) (corner h1 h2 (c2 0 (by omega)) (c2 1 (by omega)))

lemma line_bound (H : Facts) (s1 : |s| = 1) (S : Sol s E1 f g) (d : Dec f g) (n : nm (f 0) (g 0) ≤ 1) :
    nm (f (-(s * I * gam))) (g (-(s * I * gam))) ≤ G0 ∧
    ∀ k < nG, 0 ≤ action k ∧ ∀ t : ℝ, 0 ≤ t → ‖f (t + -(s * I * gam))‖ * Real.exp (k * t) ≤ G0 * Real.exp (action k) := by
  have hE : ‖E1‖ ≤ rho := by linarith [norm_E1 H]
  obtain ⟨-, -, -, ⟨-, i0, -⟩, -, -, -, ⟨g0, -, hn, k0, d0, t0, -⟩, -⟩ := id H
  --> i0 : 0 ≤ Ei;  g0 : 0 ≤ gam;  hn : grid 0 ^ 2 + gam ^ 2 ≤ ↑n0 ^ 2;  k0 : 0 ≤ tk;  d0 : 0 < td
  --> t0 : 0 ≤ grid 0
  have G1 := one_le_growth ((norm_nonneg _).trans hE) n0
  --> G1 : 1 ≤ growth n0
  have GG : growth n0 ≤ G0 := le_mul_of_one_le_left (by linarith) (by linarith [sq_nonneg (tilt (grid 0))])
  have base : ∀ t : ℝ, t ^ 2 ≤ grid 0 ^ 2 → nm (f (t + -(s * I * gam))) (g (t + -(s * I * gam))) ≤ growth n0 := fun t ht => by
    --> t : ℝ;  ht : t ^ 2 ≤ grid 0 ^ 2
    --> ⊢ nm (f (↑t + -(↑s * I * ↑gam))) (g (↑t + -(↑s * I * ↑gam))) ≤ growth n0
    refine (S.growth s1 hE n0 _ (le_of_sq_le_sq ?_ (by simp))).trans (mul_le_of_le_one_right (zero_le_one.trans G1) n)
    --> ⊢ ‖↑t + -(↑s * I * ↑gam)‖ ^ 2 ≤ ↑n0 ^ 2
    rw [← PP_self]; simp [PP]; /-> ⊢ t * t + s * gam * (s * gam) ≤ ↑n0 ^ 2 -/ nlinarith [sq_one s1]
  have hq := q_shift s1 E1 gam
  --> hq : ∀ (t : ℝ), (q s E1 (↑t + -(↑s * I * ↑gam))).re = 3 * gam * t ^ 2 - gam ^ 3 + field * gam - E1.re ∧ (q s E1 (↑t + -(↑s * I * ↑gam))).im = s * (t ^ 3 + (field - 3 * gam ^ 2) * t) - E1.im
  generalize -(s * I * gam : ℂ) = z at *
  --> z : ℂ;  base : ∀ (t : ℝ), t ^ 2 ≤ grid 0 ^ 2 → nm (f (↑t + z)) (g (↑t + z)) ≤ growth n0
  --> hq : ∀ (t : ℝ), (q s E1 (↑t + z)).re = … ∧ (q s E1 (↑t + z)).im = …
  --> ⊢ nm (f z) (g z) ≤ G0 ∧ ∀ k < nG, 0 ≤ action k ∧ ∀ (t : ℝ), 0 ≤ t → ‖f (↑t + z)‖ * Real.exp (↑k * t) ≤ G0 * Real.exp (action k)
  have T := S.horiz z
  --> T : SolR (fun t => q s E1 (↑t + z)) (fun t => f (↑t + z)) fun t => g (↑t + z)
  obtain ⟨Φ, eΦ⟩ : ∃ Φ : ℝ → ℝ, Φ = fun t : ℝ => PP (f (t + z)) (g (t + z)) + s * tilt t * JJ (f (t + z)) (g (t + z)) := ⟨_, rfl⟩
  have dΦ : ∀ t, grid 0 ≤ t → ∃ v, HasDerivAt Φ v t ∧ 0 ≤ v + 2 * PP (f (t + z)) (g (t + z)) ∧
      ∀ k ≤ nG, grid k ≤ t → 0 ≤ v + 2 * k * Φ t := fun t ht => by
    --> t : ℝ;  ht : grid 0 ≤ t
    --> ⊢ ∃ v, HasDerivAt Φ v t ∧ 0 ≤ v + 2 * PP (f (↑t + z)) (g (↑t + z)) ∧ ∀ k ≤ nG, grid k ≤ t → 0 ≤ v + 2 * ↑k * Φ t
    have t0 := t0.trans ht
    --> t0 : 0 ≤ t
    have dt : HasDerivAt tilt (tk / (t + td) ^ 2) t :=
      (((hasDerivAt_const t tk).fun_div ((hasDerivAt_id' t).add_const td) (by positivity)).const_sub tc).congr_deriv (by ring)
    have key : ∀ k ≤ nG, grid k ≤ t → 1 + (k : ℝ) ^ 2 + (s * (k * tilt t + tk / (t + td) ^ 2 / 2)) ^ 2 ≤
        (q s E1 (t + z)).re + s * tilt t * (q s E1 (t + z)).im := fun k hk ht => by
      --> k : ℕ;  hk : k ≤ nG;  ht : grid k ≤ t
      --> ⊢ 1 + ↑k ^ 2 + (s * (↑k * tilt t + tk / (t + td) ^ 2 / 2)) ^ 2 ≤ (q s E1 (↑t + z)).re + s * tilt t * (q s E1 (↑t + z)).im
      have h1 := cells H hk t ht
      --> h1 : 1 + ↑k ^ 2 + (↑k * |tilt t| + tk / td ^ 2 / 2) ^ 2 + |tilt t| * Ei - (3 * gam * t ^ 2 - gam ^ 3 + h * gam - Er) ≤ tilt t * (t * (t ^ 2 + gh))
      have h2 : (s * (k * tilt t + tk / (t + td) ^ 2 / 2)) ^ 2 ≤ (k * |tilt t| + tk / td ^ 2 / 2) ^ 2 := by
        rw [← sq_abs, abs_mul, s1, one_mul]; gcongr
        --> ⊢ |↑k * tilt t + tk / (t + td) ^ 2 / 2| ≤ ↑k * |tilt t| + tk / td ^ 2 / 2
        refine (abs_add_le _ _).trans ?_
        --> ⊢ |↑k * tilt t| + |tk / (t + td) ^ 2 / 2| ≤ ↑k * |tilt t| + tk / td ^ 2 / 2
        rw [abs_mul, Nat.abs_cast, abs_of_nonneg (a := _ / 2) (by positivity)]; gcongr; /-> ⊢ td ≤ t + td -/ linarith
      have h3 : s * tilt t * Ei ≤ |tilt t| * Ei := by gcongr; /-> ⊢ s * tilt t ≤ |tilt t| -/ simpa [s1] using le_abs_self (s * tilt t)
      have h4 := congrArg (· * (tilt t * (t * (t ^ 2 + gh)))) (sq_one s1)
      --> h4 : s ^ 2 * (tilt t * (t * (t ^ 2 + gh))) = 1 * (tilt t * (t * (t ^ 2 + gh)))
      rw [(hq t).1, (hq t).2, ← h_eq]; simp only [E1, gh] at h1 h4 ⊢; /-> h1 : … ≤ tilt t * (t * (t ^ 2 + (h - 3 * gam ^ 2)));  h4 : s ^ 2 * (tilt t * (t * (t ^ 2 + (h - 3 * gam ^ 2)))) = 1 * (tilt t * (t * (t ^ 2 + (h - 3 * gam ^ 2))))  ⊢ … ≤ 3 * gam * t ^ 2 - gam ^ 3 + h * gam - Er + s * tilt t * (s * (t ^ 3 + (h - 3 * gam ^ 2) * t) - Ei) -/ linarith
    subst eΦ
    --> ⊢ ∃ v, HasDerivAt (fun t => PP (f (↑t + z)) (g (↑t + z)) + s * tilt t * JJ (f (↑t + z)) (g (↑t + z))) v t ∧ … ∧ ∀ k ≤ nG, grid k ≤ t → 0 ≤ v + 2 * ↑k * (fun t => PP (f (↑t + z)) (g (↑t + z)) + s * tilt t * JJ (f (↑t + z)) (g (↑t + z))) t
    have r0 := PP_nonneg (f (t + z))
    --> r0 : 0 ≤ PP (f (↑t + z)) (f (↑t + z))
    refine ⟨_, (T.dP t).fun_add ((dt.const_mul s).fun_mul (T.dJ t)), ?_, fun k hk ht => ?_⟩
    --> ⊢ 0 ≤ PP (g (↑t + z)) (g (↑t + z)) + (q s E1 (↑t + z)).re * PP (f (↑t + z)) (f (↑t + z)) + (s * (tk / (t + td) ^ 2) * JJ (f (↑t + z)) (g (↑t + z)) + s * tilt t * ((q s E1 (↑t + z)).im * PP (f (↑t + z)) (f (↑t + z)))) + 2 * PP (f (↑t + z)) (g (↑t + z))
    · have := mul_le_mul_of_nonneg_right (key 0 (by omega) ht) r0
      --> this : (1 + ↑0 ^ 2 + (s * (↑0 * tilt t + tk / (t + td) ^ 2 / 2)) ^ 2) * PP (f (↑t + z)) (f (↑t + z)) ≤ ((q s E1 (↑t + z)).re + s * tilt t * (q s E1 (↑t + z)).im) * PP (f (↑t + z)) (f (↑t + z))
      rw [Nat.cast_zero] at this
      --> this : (1 + 0 ^ 2 + (s * (0 * tilt t + tk / (t + td) ^ 2 / 2)) ^ 2) * PP (f (↑t + z)) (f (↑t + z)) ≤ …
      linarith only [this, square (f (t + z)) (g (t + z)) 1 (s * (tk / (t + td) ^ 2 / 2))]
    --> k : ℕ;  hk : k ≤ nG;  ht : grid k ≤ t
    --> ⊢ 0 ≤ PP (g (↑t + z)) (g (↑t + z)) + (q s E1 (↑t + z)).re * PP (f (↑t + z)) (f (↑t + z)) + (s * (tk / (t + td) ^ 2) * JJ (f (↑t + z)) (g (↑t + z)) + s * tilt t * ((q s E1 (↑t + z)).im * PP (f (↑t + z)) (f (↑t + z)))) + …
    · linarith only [mul_le_mul_of_nonneg_right (key k hk ht) r0, r0,
        square (f (t + z)) (g (t + z)) k (s * (k * tilt t + tk / (t + td) ^ 2 / 2))]
  choose! v dΦ v1 v2 using dΦ
  --> v : ℝ → ℝ;  dΦ : ∀ (t : ℝ), grid 0 ≤ t → HasDerivAt Φ (v t) t
  --> v1 : ∀ (t : ℝ), grid 0 ≤ t → 0 ≤ v t + 2 * PP (f (↑t + z)) (g (↑t + z))
  --> v2 : ∀ (t : ℝ), grid 0 ≤ t → ∀ k ≤ nG, grid k ≤ t → 0 ≤ v t + 2 * ↑k * Φ t
  have lΦ : Tendsto Φ atTop (𝓝 0) := by
    have : Tendsto tilt atTop (𝓝 (tc - 0)) := (tendsto_const_nhds.div_atTop (tendsto_atTop_add_const_right _ _ tendsto_id)).const_sub tc
    simpa [eΦ] using (tendsto_PP (d.tendsto z).1 (d.tendsto z).2).add ((this.const_mul s).mul (tendsto_JJ (d.tendsto z).1 (d.tendsto z).2))
  have fall : ∀ k ≤ nG, ∀ t, grid k ≤ t → -Φ t * Real.exp (k * t) ^ 2 ≤ -Φ (grid k) * Real.exp (k * grid k) ^ 2 := fun k hk t ht => by
    --> k : ℕ;  hk : k ≤ nG;  t : ℝ;  ht : grid k ≤ t
    --> ⊢ -Φ t * Real.exp (↑k * t) ^ 2 ≤ -Φ (grid k) * Real.exp (↑k * grid k) ^ 2
    have de := fun t : ℝ => ((hasDerivAt_id' t).const_mul (k : ℝ)).exp
    --> de : ∀ (t : ℝ), HasDerivAt (fun x => Real.exp (↑k * x)) (Real.exp (↑k * t) * (↑k * 1)) t
    have := rises' (fun t ht => (dΦ t ((grid_le H k hk).trans ht)).fun_mul ((de t).fun_mul (de t))) (fun t ht => by
      --> ht✝ : grid k ≤ t✝
      --> ⊢ 0 ≤ v t * (Real.exp (↑k * t) * Real.exp (↑k * t)) + Φ t * (Real.exp (↑k * t) * (↑k * 1) * Real.exp (↑k * t) + Real.exp (↑k * t) * (Real.exp (↑k * t) * (↑k * 1)))
      linarith only [mul_nonneg (v2 t ((grid_le H k hk).trans ht) k hk ht) (sq_nonneg (Real.exp (k * t)))]) ht
    --> this : Φ (grid k) * (Real.exp (↑k * grid k) * Real.exp (↑k * grid k)) ≤ Φ t * (Real.exp (↑k * t) * Real.exp (↑k * t))
    linarith only [this]
  have all : ∀ k ≤ nG, k * grid 0 ≤ action k ∧
      ∀ t, grid 0 ≤ t → -Φ t * Real.exp (k * t) ^ 2 ≤ (G0 * Real.exp (action k)) ^ 2 := fun k => by
    --> k : ℕ
    --> ⊢ k ≤ nG → ↑k * grid 0 ≤ action k ∧ ∀ (t : ℝ), grid 0 ≤ t → -Φ t * Real.exp (↑k * t) ^ 2 ≤ (G0 * Real.exp (action k)) ^ 2
    induction k with
    | zero =>
      --> ⊢ 0 ≤ nG → ↑0 * grid 0 ≤ action 0 ∧ ∀ (t : ℝ), grid 0 ≤ t → -Φ t * Real.exp (↑0 * t) ^ 2 ≤ (G0 * Real.exp (action 0)) ^ 2
      intro hk
      --> hk : 0 ≤ nG
      rw [action]
      --> ⊢ (↑0 * grid 0 ≤ if 0 = 0 then 0 else action (0 - 1) + grid 0) ∧ ∀ (t : ℝ), grid 0 ≤ t → -Φ t * Real.exp (↑0 * t) ^ 2 ≤ (G0 * Real.exp (if 0 = 0 then 0 else action (0 - 1) + grid 0)) ^ 2
      refine ⟨by simp, fun t ht => (fall 0 hk t ht).trans ?_⟩
      --> t : ℝ;  ht : grid 0 ≤ t
      --> ⊢ -Φ (grid 0) * Real.exp (↑0 * grid 0) ^ 2 ≤ (G0 * Real.exp (if 0 = 0 then 0 else action (0 - 1) + grid 0)) ^ 2
      have h1 := square (f (grid 0 + z)) (g (grid 0 + z)) 1 (s * tilt (grid 0))
      --> h1 : 0 ≤ PP (g (↑(grid 0) + z)) (g (↑(grid 0) + z)) + 2 * 1 * PP (f (↑(grid 0) + z)) (g (↑(grid 0) + z)) + 2 * (s * tilt (grid 0)) * JJ (f (↑(grid 0) + z)) (g (↑(grid 0) + z)) + (1 ^ 2 + (s * tilt (grid 0)) ^ 2) * PP (f (↑(grid 0) + z)) (f (↑(grid 0) + z))
      rw [PP_self, PP_self, mul_pow, sq_one s1] at h1
      --> h1 : 0 ≤ ‖g (↑(grid 0) + z)‖ ^ 2 + … + … + (1 ^ 2 + 1 * tilt (grid 0) ^ 2) * ‖f (↑(grid 0) + z)‖ ^ 2
      have h2 := pow_le_pow_left₀ (norm_nonneg _) ((nm_left _ _).trans (base _ le_rfl)) 2
      --> h2 : ‖f (↑(grid 0) + z)‖ ^ 2 ≤ growth n0 ^ 2
      have h3 := pow_le_pow_left₀ (norm_nonneg _) ((nm_right _ _).trans (base _ le_rfl)) 2
      --> h3 : ‖g (↑(grid 0) + z)‖ ^ 2 ≤ growth n0 ^ 2
      simp only [eΦ, G0, Nat.cast_zero, zero_mul, if_true, Real.exp_zero]
      --> ⊢ -(PP (f (↑(grid 0) + z)) (g (↑(grid 0) + z)) + s * tilt (grid 0) * JJ (f (↑(grid 0) + z)) (g (↑(grid 0) + z))) * 1 ^ 2 ≤ ((1 + tilt (grid 0) ^ 2) * growth n0 * 1) ^ 2
      linarith only [h1, h2, h3, mul_le_mul_of_nonneg_right h2 (sq_nonneg (tilt (grid 0))),
        sq_nonneg (tilt (grid 0) * growth n0), sq_nonneg (tilt (grid 0) ^ 2 * growth n0)]
    | succ k ih =>
      --> ih : k ≤ nG → ↑k * grid 0 ≤ action k ∧ ∀ (t : ℝ), grid 0 ≤ t → -Φ t * Real.exp (↑k * t) ^ 2 ≤ (G0 * Real.exp (action k)) ^ 2
      --> ⊢ k + 1 ≤ nG → ↑(k + 1) * grid 0 ≤ action (k + 1) ∧ ∀ (t : ℝ), grid 0 ≤ t → -Φ t * Real.exp (↑(k + 1) * t) ^ 2 ≤ (G0 * Real.exp (action (k + 1))) ^ 2
      intro hk
      --> hk : k + 1 ≤ nG
      obtain ⟨a0, ih⟩ := ih (by omega)
      --> a0 : ↑k * grid 0 ≤ action k
      --> ih : ∀ (t : ℝ), grid 0 ≤ t → -Φ t * Real.exp (↑k * t) ^ 2 ≤ (G0 * Real.exp (action k)) ^ 2
      have t1 := grid_le H _ hk
      --> t1 : grid 0 ≤ grid (k + 1)
      rw [action, if_neg (by omega), Nat.add_sub_cancel]
      --> ⊢ ↑(k + 1) * grid 0 ≤ action k + grid (k + 1) ∧ ∀ (t : ℝ), grid 0 ≤ t → -Φ t * Real.exp (↑(k + 1) * t) ^ 2 ≤ (G0 * Real.exp (action k + grid (k + 1))) ^ 2
      have left : ∀ t : ℝ, grid 0 ≤ t → t ≤ grid (k + 1) →
          -Φ t * Real.exp ((k + 1 : ℕ) * t) ^ 2 ≤ (G0 * Real.exp (action k + grid (k + 1))) ^ 2 := fun t t0 ht => by
        --> t : ℝ;  t0 : grid 0 ≤ t;  ht : t ≤ grid (k + 1)
        rw [Nat.cast_succ, add_one_mul, Real.exp_add, Real.exp_add]
        --> ⊢ -Φ t * (Real.exp (↑k * t) * Real.exp t) ^ 2 ≤ (G0 * (Real.exp (action k) * Real.exp (grid (k + 1)))) ^ 2
        linarith only [mul_le_mul (ih t t0) (show Real.exp t ^ 2 ≤ Real.exp (grid (k + 1)) ^ 2 by gcongr) (sq_nonneg _) (sq_nonneg _)]
      refine ⟨by push_cast; linarith, fun t t0 => ?_⟩
      --> t : ℝ;  t0 : grid 0 ≤ t
      rcases le_total t (grid (k + 1)) with ht | ht
      --> ht : t ≤ grid (k + 1)
      exacts [left t t0 ht, (fall _ hk t ht).trans (left _ t1 le_rfl)]
  have G2 : 0 ≤ G0 := by linarith
  refine ⟨by simpa using (base 0 (by gcongr)).trans GG, fun k hk => ?_⟩
  --> k : ℕ;  hk : k < nG
  obtain ⟨a0, all⟩ := all k hk.le
  --> a0 : ↑k * grid 0 ≤ action k
  --> all : ∀ (t : ℝ), grid 0 ≤ t → -Φ t * Real.exp (↑k * t) ^ 2 ≤ (G0 * Real.exp (action k)) ^ 2
  refine ⟨le_trans (by positivity) a0, fun t t0 => ?_⟩
  --> t : ℝ;  t0 : 0 ≤ t
  rcases le_total t (grid 0) with ht | ht
  --> ht : t ≤ grid 0
  · have := (nm_left _ _).trans ((base t (by gcongr)).trans GG)
    --> this : ‖f (↑t + z)‖ ≤ G0
    gcongr; /-> ⊢ ↑k * t ≤ action k -/ exact le_trans (by gcongr) a0
  --> ht : grid 0 ≤ t
  have := ge_of_tendsto (lΦ.add (tendsto_PP (d.tendsto z).1 (d.tendsto z).1)) ((eventually_ge_atTop t).mono fun _ =>
    rises' (fun x hx => (dΦ x (ht.trans hx)).fun_add (T.dR x)) fun x hx => v1 x (ht.trans hx))
  --> this : Φ t + PP (f (↑t + z)) (f (↑t + z)) ≤ 0 + 0
  refine le_of_sq_le_sq (le_trans ?_ (all t ht)) (by positivity)
  --> ⊢ (‖f (↑t + z)‖ * Real.exp (↑k * t)) ^ 2 ≤ -Φ t * Real.exp (↑k * t) ^ 2
  rw [mul_pow, ← PP_self]; gcongr; /-> ⊢ PP (f (↑t + z)) (f (↑t + z)) ≤ -Φ t -/ linarith only [this]

def wt (n : ℕ) (y : ℂ) : ℂ := (sg * y) ^ n * cexp (aa * y ^ 2)
def wt1 (n : ℕ) (y : ℂ) : ℂ := n * sg * wt (n - 1) y + 2 * aa * y * wt n y

lemma wt_deriv (n : ℕ) (y : ℂ) : HasDerivAt (wt n) (wt1 n y) y :=
  ((((hasDerivAt_id' y).const_mul (sg : ℂ)).fun_pow n).fun_mul ((hasDerivAt_pow 2 y).const_mul (aa : ℂ)).cexp).congr_deriv
    (by simp [wt1, wt]; /-> ⊢ ↑n * (↑sg * y) ^ (n - 1) * ↑sg * cexp (↑aa * y ^ 2) + (↑sg * y) ^ n * (cexp (↑aa * y ^ 2) * (↑aa * (2 * y))) = ↑n * ↑sg * ((↑sg * y) ^ (n - 1) * cexp (↑aa * y ^ 2)) + 2 * ↑aa * y * ((↑sg * y) ^ n * cexp (↑aa * y ^ 2)) -/ ring)

lemma wt1_deriv (n : ℕ) (y : ℂ) :
    HasDerivAt (wt1 n) (sg ^ 2 * n * (n - 1) * wt (n - 2) y + (4 * aa * n + 2 * aa + 4 * aa ^ 2 * y ^ 2) * wt n y) y := by
  refine (((wt_deriv (n - 1) y).const_mul ((n : ℂ) * sg)).fun_add
    (((hasDerivAt_id' y).const_mul (2 * aa : ℂ)).fun_mul (wt_deriv n y))).congr_deriv ?_
  --> ⊢ ↑n * ↑sg * wt1 (n - 1) y + (2 * ↑aa * 1 * wt n y + 2 * ↑aa * y * wt1 n y) = … + …
  rcases n with _ | _ | n <;> simp [wt1, wt] <;> ring

lemma iota_sq (s1 : |s| = 1) : (s * I : ℂ) ^ 2 = -1 := by rw [mul_pow, ← ofReal_pow, sq_one s1]; /-> ⊢ ↑1 * I ^ 2 = -1 -/ simp

lemma norm_wt (H : Facts) (s1 : |s| = 1) (n : ℕ) {t : ℝ} (t0 : 0 ≤ t) :
    ‖wt n (s * I * t)‖ = (sg * t) ^ n * Real.exp (-(aa * t ^ 2)) := by
  rw [wt, mul_pow _ _ 2, iota_sq s1]
  --> ⊢ ‖(↑sg * (↑s * I * ↑t)) ^ n * cexp (↑aa * (-1 * ↑t ^ 2))‖ = (sg * t) ^ n * Real.exp (-(aa * t ^ 2))
  simp [Complex.norm_exp, s1, abs_of_nonneg t0, abs_of_nonneg (zero_le_one.trans H.1.2.2.2), ← ofReal_pow]

def st (μ lam : ℕ → ℂ) (n i : ℕ) : ℂ := if i < 3 then μ (n + i) else lam (n + i - 3)

structure Mom (μ lam : ℕ → ℂ) : Prop where
  step : ∀ n, μ (n + 3) = k2 * μ (n + 2) + k1 * μ (n + 1) + (k0 + kn * n - s3 * E1) * μ n + lam n
  source : ∀ n, lam (n + 2) = s5 * (n + 2) * (n + 1) * μ n
  bound : ∀ j ≤ nJ, ∀ i < 5, ‖st μ lam (j * mm) i‖ ≤ sb j

lemma moments (H : Facts) (s1 : |s| = 1) (S : Sol s E1 f g) (d : Dec f g) (n : nm (f 0) (g 0) ≤ 1) :
    ∃ μ lam, Mom μ lam ∧ lam 0 = sg ^ 3 * g (-(s * I * gam)) ∧ lam 1 = -(sg ^ 4 * (s * I) * f (-(s * I * gam))) := by
  obtain ⟨b0, lb⟩ := line_bound H s1 S d n
  --> b0 : nm (f (-(↑s * I * ↑gam))) (g (-(↑s * I * ↑gam))) ≤ G0
  --> lb : ∀ k < nG, 0 ≤ action k ∧ ∀ (t : ℝ), 0 ≤ t → ‖f (↑t + -(↑s * I * ↑gam))‖ * Real.exp (↑k * t) ≤ G0 * Real.exp (action k)
  have nw := fun n t => norm_wt H s1 n (t := t)
  --> nw : ∀ (n : ℕ) (t : ℝ), 0 ≤ t → ‖wt n (↑s * I * ↑t)‖ = (sg * t) ^ n * Real.exp (-(aa * t ^ 2))
  obtain ⟨⟨-, -, -, sg1⟩, -, -, -, -, -, -, ⟨-, a0, -⟩, -, hj, -⟩ := H
  --> sg1 : 1 ≤ sg;  a0 : 0 ≤ aa
  --> hj : ∀ j < nJ + 1, decay j < nG ∧ 1 ≤ peak j ∧ (↑(j * mm) + 2) / peak j + 1 ≤ 2 * aa * peak j + ↑(decay j)
  have G1 : 0 ≤ G0 := (nm_nonneg _ _).trans b0
  have hq : ∀ t : ℝ, q s E1 (t + -(s * I * gam)) = -((s * I * t + gam) ^ 3 - field * (s * I * t + gam) + E1) := fun t => by
    --> t : ℝ
    --> ⊢ q s E1 (↑t + -(↑s * I * ↑gam)) = -((↑s * I * ↑t + ↑gam) ^ 3 - ↑field * (↑s * I * ↑t + ↑gam) + E1)
    have := iota_sq s1
    --> this : (↑s * I) ^ 2 = -1
    unfold q; generalize (s * I : ℂ) = ι at *; /-> ι : ℂ;  b0 : nm (f (-(ι * ↑gam))) (g (-(ι * ↑gam))) ≤ G0;  lb : ∀ k < nG, 0 ≤ action k ∧ ∀ (t : ℝ), 0 ≤ t → ‖f (↑t + -(ι * ↑gam))‖ * Real.exp (↑k * t) ≤ G0 * Real.exp (action k);  nw : ∀ (n : ℕ) (t : ℝ), 0 ≤ t → ‖wt n (ι * ↑t)‖ = (sg * t) ^ n * Real.exp (-(aa * t ^ 2));  this : ι ^ 2 = -1  ⊢ ι * ((↑t + -(ι * ↑gam)) ^ 3 + ↑field * (↑t + -(ι * ↑gam))) - E1 = -((ι * ↑t + ↑gam) ^ 3 - ↑field * (ι * ↑t + ↑gam) + E1) -/ grind only
  generalize -(s * I * gam : ℂ) = z at *
  --> z : ℂ;  b0 : nm (f z) (g z) ≤ G0
  --> lb : ∀ k < nG, 0 ≤ action k ∧ ∀ (t : ℝ), 0 ≤ t → ‖f (↑t + z)‖ * Real.exp (↑k * t) ≤ G0 * Real.exp (action k)
  --> hq : ∀ (t : ℝ), q s E1 (↑t + z) = -((↑s * I * ↑t + ↑gam) ^ 3 - ↑field * (↑s * I * ↑t + ↑gam) + E1)
  --> ⊢ ∃ μ lam, Mom μ lam ∧ lam 0 = ↑sg ^ 3 * g z ∧ lam 1 = -(↑sg ^ 4 * (↑s * I) * f z)
  have T := S.horiz z
  --> T : SolR (fun t => q s E1 (↑t + z)) (fun t => f (↑t + z)) fun t => g (↑t + z)
  have cont : ∀ n, Continuous fun t : ℝ => f (t + z) * wt n (s * I * t) := fun n => by
    --> n : ℕ  ⊢ Continuous fun t => f (↑t + z) * wt n (↑s * I * ↑t)
    have := S.cont; unfold wt; /-> this : Continuous f  ⊢ Continuous fun t => f (↑t + z) * ((↑sg * (↑s * I * ↑t)) ^ n * cexp (↑aa * (↑s * I * ↑t) ^ 2)) -/ fun_prop
  have wle : ∀ n (t : ℝ) (v : ℂ), 0 ≤ t → ‖v * wt n (s * I * t)‖ ≤ sg ^ n * ‖t ^ n * v‖ := fun n t v t0 => by
    --> n : ℕ;  t : ℝ;  v : ℂ;  t0 : 0 ≤ t  ⊢ ‖v * wt n (↑s * I * ↑t)‖ ≤ sg ^ n * ‖↑t ^ n * v‖
    rw [norm_mul, nw n t t0, norm_mul, norm_pow, norm_real, Real.norm_of_nonneg t0]
    --> ⊢ ‖v‖ * ((sg * t) ^ n * Real.exp (-(aa * t ^ 2))) ≤ sg ^ n * (t ^ n * ‖v‖)
    calc _ ≤ ‖v‖ * ((sg * t) ^ n * 1) := by gcongr; simp; /-> ⊢ 0 ≤ aa * t ^ 2 -/ positivity
      _ = _ := by ring
  have lim : ∀ F : ℝ → ℂ, (∀ n, Tendsto (fun t : ℝ => t ^ n * F t) atTop (𝓝 0)) → ∀ n,
      Tendsto (fun t : ℝ => F t * wt n (s * I * t)) atTop (𝓝 0) := fun F hF n =>
    squeeze_zero_norm' ((eventually_ge_atTop 0).mono fun t => wle n t _) (by simpa using (hF n).norm.const_mul (sg ^ n))
  have lf := lim _ fun n => (d.tendsto_pow z n).1
  --> lf : ∀ (n : ℕ), Tendsto (fun t => f (↑t + z) * wt n (↑s * I * ↑t)) atTop (𝓝 0)
  have lg := lim _ fun n => (d.tendsto_pow z n).2
  --> lg : ∀ (n : ℕ), Tendsto (fun t => g (↑t + z) * wt n (↑s * I * ↑t)) atTop (𝓝 0)
  have int : ∀ n, IntegrableOn (fun t : ℝ => f (t + z) * wt n (s * I * t)) (Ioi 0) := fun n => by
    --> n : ℕ  ⊢ IntegrableOn (fun t => f (↑t + z) * wt n (↑s * I * ↑t)) (Ioi 0) volume
    obtain ⟨C, hC⟩ := d ‖z‖ (norm_nonneg z)
    --> C : ℝ
    --> hC : ∀ᶠ (x : ℝ) in atTop, ∀ (w : ℂ), ‖w‖ ≤ ‖z‖ → nm (f (↑x + w)) (g (↑x + w)) ≤ C * Real.exp (-x)
    refine IntegrableOn.mono_set (((cont n).locallyIntegrable.locallyIntegrableOn _).integrableOn_of_isBigO_atTop
      (Asymptotics.IsBigO.of_bound (sg ^ n * C) ?_)
      ⟨_, Ioi_mem_atTop 0, Real.GammaIntegral_convergent (s := n + 1) (by positivity)⟩) Ioi_subset_Ici_self
    --> ⊢ ∀ᶠ (x : ℝ) in atTop, ‖f (↑x + z) * wt n (↑s * I * ↑x)‖ ≤ sg ^ n * C * ‖Real.exp (-x) * x ^ (↑n + 1 - 1)‖
    filter_upwards [hC, eventually_ge_atTop 0] with t ht t0
    --> t : ℝ;  ht : ∀ (w : ℂ), ‖w‖ ≤ ‖z‖ → nm (f (↑t + w)) (g (↑t + w)) ≤ C * Real.exp (-t);  t0 : 0 ≤ t
    --> ⊢ ‖f (↑t + z) * wt n (↑s * I * ↑t)‖ ≤ sg ^ n * C * ‖Real.exp (-t) * t ^ (↑n + 1 - 1)‖
    refine (wle n t _ t0).trans ?_
    --> ⊢ sg ^ n * ‖↑t ^ n * f (↑t + z)‖ ≤ sg ^ n * C * ‖Real.exp (-t) * t ^ (↑n + 1 - 1)‖
    have := mul_le_mul_of_nonneg_left ((nm_left _ _).trans (ht z le_rfl)) (by positivity : 0 ≤ sg ^ n * t ^ n)
    --> this : sg ^ n * t ^ n * ‖f (↑t + z)‖ ≤ sg ^ n * t ^ n * (C * Real.exp (-t))
    simp [abs_of_nonneg t0]; /-> ⊢ sg ^ n * (t ^ n * ‖f (↑t + z)‖) ≤ sg ^ n * C * (Real.exp (-t) * t ^ n) -/ linarith
  let μ (n : ℕ) : ℂ := ∫ t : ℝ in Ioi 0, f (t + z) * wt n (s * I * t)
  refine ⟨μ, fun n => if n = 0 then sg ^ 3 * g z else if n = 1 then -(sg ^ 4 * (s * I) * f z) else sg ^ 5 * n * (n - 1 : ℕ) * μ (n - 2),
    ⟨fun n => ?_, fun n => by simp [s5], fun j jJ i i5 => ?_⟩, rfl, rfl⟩
  --> n : ℕ
  --> ⊢ μ (n + 3) = ↑k2 * μ (n + 2) + ↑k1 * μ (n + 1) + (↑k0 + ↑kn * ↑n - ↑s3 * E1) * μ n + if n = 0 then ↑sg ^ 3 * g z else if n = 1 then -(↑sg ^ 4 * (↑s * I) * f z) else ↑sg ^ 5 * ↑n * ↑(n - 1) * μ (n - 2)
  · have dy : ∀ t : ℝ, HasDerivAt (fun t : ℝ => s * I * t) (s * I) t := fun t =>
      (hasDerivAt_const_mul (s * I : ℂ)).comp_ofReal
    have hh : (hs : ℂ) = sg ^ 2 * field := by
      rw [← h_eq, h]; norm_cast; /-> ⊢ hs = sg ^ 2 * (hs / sg ^ 2) -/ field_simp
    have i1 := (int (n + 2)).const_mul (k2 : ℂ)
    --> i1 : Integrable (fun x => ↑k2 * (f (↑x + z) * wt (n + 2) (↑s * I * ↑x))) (volume.restrict (Ioi 0))
    have i2 := (int (n + 1)).const_mul (k1 : ℂ)
    --> i2 : Integrable (fun x => ↑k1 * (f (↑x + z) * wt (n + 1) (↑s * I * ↑x))) (volume.restrict (Ioi 0))
    have i3 := (int n).const_mul (k0 + kn * n - s3 * E1)
    --> i3 : Integrable (fun x => (↑k0 + ↑kn * ↑n - ↑s3 * E1) * (f (↑x + z) * wt n (↑s * I * ↑x))) (volume.restrict (Ioi 0))
    have i4 := (int (n - 2)).const_mul (sg ^ 5 * n * (n - 1) : ℂ)
    --> i4 : Integrable (fun x => ↑sg ^ 5 * ↑n * (↑n - 1) * (f (↑x + z) * wt (n - 2) (↑s * I * ↑x))) (volume.restrict (Ioi 0))
    have l := (((lg n).const_mul (sg ^ 3 : ℂ)).sub ((lf (n - 1)).const_mul (sg ^ 4 * (s * I) * n : ℂ))).sub
      ((lf (n + 1)).const_mul (sg ^ 2 * (s * I) * 2 * aa : ℂ))
    --> l : Tendsto (fun x => ↑sg ^ 3 * (g (↑x + z) * wt n (↑s * I * ↑x)) - ↑sg ^ 4 * (↑s * I) * ↑n * (f (↑x + z) * wt (n - 1) (↑s * I * ↑x)) - ↑sg ^ 2 * (↑s * I) * 2 * ↑aa * (f (↑x + z) * wt (n + 1) (↑s * I * ↑x))) atTop (𝓝 (↑sg ^ 3 * 0 - ↑sg ^ 4 * (↑s * I) * ↑n * 0 - ↑sg ^ 2 * (↑s * I) * 2 * ↑aa * 0))
    have := integral_Ioi_of_hasDerivAt_of_tendsto' (a := 0)
      (f := fun t : ℝ => sg ^ 3 * (g (t + z) * wt n (s * I * t) - s * I * (f (t + z) * wt1 n (s * I * t))))
      (fun t _ => ?_) ((((i1.fun_add i2).fun_add i3).fun_add i4).sub' (int (n + 3))) (l.congr fun t => by simp only [wt1, wt]; /-> t : ℝ  ⊢ (long) -/ ring)
    · rw [integral_sub (((i1.fun_add i2).fun_add i3).fun_add i4) (int _), integral_add ((i1.fun_add i2).fun_add i3) i4,
        integral_add (i1.fun_add i2) i3, integral_add i1 i2] at this
      simp only [integral_const_mul] at this
      change _ * μ _ + _ * μ _ + _ * μ _ + _ * μ _ - μ _ = _ at this
      --> this : ↑k2 * μ (n + 2) + ↑k1 * μ (n + 1) + (↑k0 + ↑kn * ↑n - ↑s3 * E1) * μ n + ↑sg ^ 5 * ↑n * (↑n - 1) * μ (n - 2) - μ (n + 3) = ↑sg ^ 3 * 0 - ↑sg ^ 4 * (↑s * I) * ↑n * 0 - ↑sg ^ 2 * (↑s * I) * 2 * ↑aa * 0 - ↑sg ^ 3 * (g (↑0 + z) * wt n (↑s * I * ↑0) - ↑s * I * (f (↑0 + z) * wt1 n (↑s * I * ↑0)))
      clear_value μ
      rcases n with _ | _ | n <;> simp [wt, wt1] at this ⊢ <;> linear_combination -this
    --> t : ℝ;  x✝ : t ∈ Ici 0
    --> ⊢ HasDerivAt (fun t => ↑sg ^ 3 * (g (↑t + z) * wt n (↑s * I * ↑t) - ↑s * I * (f (↑t + z) * wt1 n (↑s * I * ↑t)))) (↑k2 * (f (↑t + z) * wt (n + 2) (↑s * I * ↑t)) + ↑k1 * (f (↑t + z) * wt (n + 1) (↑s * I * ↑t)) + (↑k0 + ↑kn * ↑n - ↑s3 * E1) * (f (↑t + z) * wt n (↑s * I * ↑t)) + ↑sg ^ 5 * ↑n * (↑n - 1) * (f (↑t + z) * wt (n - 2) (↑s * I * ↑t)) - f (↑t + z) * wt (n + 3) (↑s * I * ↑t)) t
    · refine ((((T t).2.fun_mul ((wt_deriv n _).comp t (dy t))).fun_sub
        (((T t).1.fun_mul ((wt1_deriv n _).comp t (dy t))).const_mul (s * I : ℂ))).const_mul (sg ^ 3 : ℂ)).congr_deriv ?_
      --> ⊢ ↑sg ^ 3 * ((fun t => q s E1 (↑t + z)) t * (fun t => f (↑t + z)) t * (wt n ∘ fun t => ↑s * I * ↑t) t + g (↑t + z) * (wt1 n (↑s * I * ↑t) * (↑s * I)) - ↑s * I * ((fun t => g (↑t + z)) t * (wt1 n ∘ fun t => ↑s * I * ↑t) t + f (↑t + z) * ((↑sg ^ 2 * ↑n * (↑n - 1) * wt (n - 2) (↑s * I * ↑t) + (4 * ↑aa * ↑n + 2 * ↑aa + 4 * ↑aa ^ 2 * (↑s * I * ↑t) ^ 2) * wt n (↑s * I * ↑t)) * (↑s * I)))) = … - …
      simp only [Function.comp, hq]
      --> ⊢ ↑sg ^ 3 * (-((↑s * I * ↑t + ↑gam) ^ 3 - ↑field * (↑s * I * ↑t + ↑gam) + E1) * f (↑t + z) * wt n (↑s * I * ↑t) + … - ↑s * I * (g (↑t + z) * wt1 n (↑s * I * ↑t) + …)) = …
      generalize (s * I * t : ℂ) = y
      --> y : ℂ  ⊢ (long)
      linear_combination (norm := skip) (-sg ^ 3 * f (t + z) *
        (sg ^ 2 * n * (n - 1) * wt (n - 2) y + (4 * aa * n + 2 * aa + 4 * aa ^ 2 * y ^ 2) * wt n y)) * iota_sq s1
      simp only [wt, k2, k1, k0, kn, s3]; push_cast; rw [hh]; ring
  --> j : ℕ;  jJ : j ≤ nJ;  i : ℕ;  i5 : i < 5
  --> ⊢ ‖st μ (fun n => if n = 0 then ↑sg ^ 3 * g z else if n = 1 then -(↑sg ^ 4 * (↑s * I) * f z) else ↑sg ^ 5 * ↑n * ↑(n - 1) * μ (n - 2)) (j * mm) i‖ ≤ sb j
  · obtain ⟨kG, T1, hT⟩ := hj j (by omega)
    --> kG : decay j < nG;  T1 : 1 ≤ peak j;  hT : (↑(j * mm) + 2) / peak j + 1 ≤ 2 * aa * peak j + ↑(decay j)
    obtain ⟨A0, lb⟩ := lb _ kG
    --> A0 : 0 ≤ action (decay j)
    --> lb : ∀ (t : ℝ), 0 ≤ t → ‖f (↑t + z)‖ * Real.exp (↑(decay j) * t) ≤ G0 * Real.exp (action (decay j))
    unfold sb
    --> ⊢ … ≤ sg ^ 5 * (↑(j * mm) + 2) ^ 2 * (G0 * (sg * peak j) ^ (j * mm + 2) * Real.exp (action (decay j) + aa * peak j ^ 2 + 2 - ↑(j * mm)))
    generalize j * mm = N at *
    --> N : ℕ;  hT : (↑N + 2) / peak j + 1 ≤ 2 * aa * peak j + ↑(decay j)
    --> ⊢ ‖st μ … N i‖ ≤ sg ^ 5 * (↑N + 2) ^ 2 * (G0 * (sg * peak j) ^ (N + 2) * Real.exp (… - ↑N))
    generalize peak j = P at *
    --> P : ℝ;  T1 : 1 ≤ P;  hT : (↑N + 2) / P + 1 ≤ 2 * aa * P + ↑(decay j)
    --> ⊢ … ≤ sg ^ 5 * (↑N + 2) ^ 2 * (G0 * (sg * P) ^ (N + 2) * Real.exp (action (decay j) + aa * P ^ 2 + 2 - ↑N))
    generalize action (decay j) = A at *
    --> A : ℝ;  A0 : 0 ≤ A
    --> lb : ∀ (t : ℝ), 0 ≤ t → ‖f (↑t + z)‖ * Real.exp (↑(decay j) * t) ≤ G0 * Real.exp A
    --> ⊢ … ≤ sg ^ 5 * (↑N + 2) ^ 2 * (G0 * (sg * P) ^ (N + 2) * Real.exp (A + aa * P ^ 2 + 2 - ↑N))
    have sP : 1 ≤ sg * P := one_le_mul_of_one_le_of_one_le sg1 T1
    have N0 : (0 : ℝ) ≤ N := N.cast_nonneg
    have bμ : ∀ n, n ≤ N + 2 → N ≤ n + 2 → ‖μ n‖ ≤ G0 * (sg * P) ^ (N + 2) * Real.exp (A + aa * P ^ 2 + 2 - N) := by
      refine fun n n1 n2 => (dominated (cont n) fun t t0 => ?_).2
      --> n : ℕ;  n1 : n ≤ N + 2;  n2 : N ≤ n + 2;  t : ℝ;  t0 : 0 ≤ t
      --> ⊢ ‖f (↑t + z) * wt n (↑s * I * ↑t)‖ ≤ … * Real.exp (-t)
      have h1 : sg * t ≤ sg * P * Real.exp (t / P - 1) :=
        calc _ = sg * P * (t / P - 1 + 1) := by field_simp; /-> ⊢ t = t - P + P -/ ring
          _ ≤ _ := by gcongr; /-> ⊢ t / P - 1 + 1 ≤ Real.exp (t / P - 1) -/ exact Real.add_one_le_exp _
      have h2 := (le_div_iff₀ (Real.exp_pos _)).2 (lb t t0)
      --> h2 : ‖f (↑t + z)‖ ≤ G0 * Real.exp A / Real.exp (↑(decay j) * t)
      rw [mul_div_assoc, ← Real.exp_sub] at h2
      --> h2 : ‖f (↑t + z)‖ ≤ G0 * Real.exp (A - ↑(decay j) * t)
      rw [norm_mul, nw n t t0]
      --> ⊢ ‖f (↑t + z)‖ * ((sg * t) ^ n * Real.exp (-(aa * t ^ 2))) ≤ …
      calc _ ≤ G0 * Real.exp (A - decay j * t) * ((sg * P * Real.exp (t / P - 1)) ^ n * Real.exp (-(aa * t ^ 2))) := by gcongr
        _ = G0 * (sg * P) ^ n * Real.exp (A - decay j * t + n * (t / P - 1) + -(aa * t ^ 2)) := by
          rw [Real.exp_add, Real.exp_add, Real.exp_nat_mul]; /-> ⊢ … = G0 * (sg * P) ^ n * (Real.exp (A - ↑(decay j) * t) * Real.exp (t / P - 1) ^ n * Real.exp (-(aa * t ^ 2))) -/ ring
        _ ≤ _ := by
          rw [mul_assoc _ _ (Real.exp (-t)), ← Real.exp_add]
          --> ⊢ … ≤ G0 * (sg * P) ^ (N + 2) * Real.exp (A + aa * P ^ 2 + 2 - ↑N + -t)
          gcongr G0 * _ ^ ?_ * Real.exp ?_
          --> ⊢ A - ↑(decay j) * t + ↑n * (t / P - 1) + -(aa * t ^ 2) ≤ A + aa * P ^ 2 + 2 - ↑N + -t
          have n1 : (n : ℝ) ≤ N + 2 := by norm_cast
          have n2 : (N : ℝ) ≤ n + 2 := by norm_cast
          have h3 := mul_le_mul_of_nonneg_right hT t0
          --> h3 : ((↑N + 2) / P + 1) * t ≤ (2 * aa * P + ↑(decay j)) * t
          have h4 := mul_le_mul_of_nonneg_right n1 (by positivity : 0 ≤ t / P)
          --> h4 : ↑n * (t / P) ≤ (↑N + 2) * (t / P)
          rw [add_mul, div_mul_comm] at h3
          --> h3 : t / P * (↑N + 2) + 1 * t ≤ (2 * aa * P + ↑(decay j)) * t
          linarith [mul_nonneg a0 (sq_nonneg (t - P))]
    have N1 : (1 : ℝ) ≤ (N + 2) ^ 2 := one_le_pow₀ (by linarith)
    have bG : ∀ (k : ℕ) (v : ℝ), k ≤ 5 → 0 ≤ v → v ≤ G0 → N ≤ 2 →
        sg ^ k * v ≤ sg ^ 5 * (N + 2) ^ 2 * (G0 * (sg * P) ^ (N + 2) * Real.exp (A + aa * P ^ 2 + 2 - N)) := fun k v k5 v0 vG N2 =>
      calc _ = sg ^ k * 1 * (v * 1 * 1) := by ring
        _ ≤ _ := by
          have N2 : (N : ℝ) ≤ 2 := by norm_cast
          have := one_le_pow₀ sP (n := N + 2)
          --> this : 1 ≤ (sg * P) ^ (N + 2)
          have := Real.one_le_exp (x := A + aa * P ^ 2 + 2 - N) (by linarith [mul_nonneg a0 (sq_nonneg P)])
          --> this : 1 ≤ Real.exp (A + aa * P ^ 2 + 2 - ↑N)
          gcongr
    have sgn : |sg| = sg := abs_of_nonneg (by linarith)
    simp only [st]
    --> ⊢ ‖if i < 3 then μ (N + i) else if N + i - 3 = 0 then ↑sg ^ 3 * g z else if N + i - 3 = 1 then -(↑sg ^ 4 * (↑s * I) * f z) else ↑sg ^ 5 * ↑(N + i - 3) * ↑(N + i - 3 - 1) * μ (N + i - 3 - 2)‖ ≤ …
    split_ifs with c1 c2 c3
    --> c1 : i < 3
    --> ⊢ ‖μ (N + i)‖ ≤ sg ^ 5 * (↑N + 2) ^ 2 * (G0 * (sg * P) ^ (N + 2) * Real.exp (A + aa * P ^ 2 + 2 - ↑N))
    · exact (bμ _ (by omega) (by omega)).trans (le_mul_of_one_le_left (by positivity)
        (one_le_mul_of_one_le_of_one_le (one_le_pow₀ sg1) N1))
    --> c1 : ¬i < 3;  c2 : N + i - 3 = 0
    --> ⊢ ‖↑sg ^ 3 * g z‖ ≤ sg ^ 5 * (↑N + 2) ^ 2 * (G0 * (sg * P) ^ (N + 2) * Real.exp (A + aa * P ^ 2 + 2 - ↑N))
    · simpa [sgn] using bG 3 _ (by omega) (norm_nonneg _) ((nm_right _ _).trans b0) (by omega)
    --> c1 : ¬i < 3;  c2 : ¬N + i - 3 = 0;  c3 : N + i - 3 = 1  ⊢ ‖-(↑sg ^ 4 * (↑s * I) * f z)‖ ≤ …
    · simpa [sgn, s1] using bG 4 _ (by omega) (norm_nonneg _) ((nm_left _ _).trans b0) (by omega)
    --> c1 : ¬i < 3;  c2 : ¬N + i - 3 = 0;  c3 : ¬N + i - 3 = 1
    --> ⊢ ‖↑sg ^ 5 * ↑(N + i - 3) * ↑(N + i - 3 - 1) * μ (N + i - 3 - 2)‖ ≤ sg ^ 5 * (↑N + 2) ^ 2 * (G0 * (sg * P) ^ (N + 2) * Real.exp (A + aa * P ^ 2 + 2 - ↑N))
    · simp only [norm_mul, norm_pow, norm_real, Real.norm_eq_abs, sgn, Complex.norm_natCast]
      --> ⊢ sg ^ 5 * ↑(N + i - 3) * ↑(N + i - 3 - 1) * ‖μ (N + i - 3 - 2)‖ ≤ …
      rw [pow_two (N + 2 : ℝ), ← mul_assoc (sg ^ 5)]
      --> ⊢ … ≤ sg ^ 5 * (↑N + 2) * (↑N + 2) * …
      gcongr _ * ?_ * ?_ * ?_
      --> ⊢ ↑(N + i - 3) ≤ ↑N + 2
      · norm_cast; /-> ⊢ N + i - 3 ≤ N + 2 -/ omega
      --> ⊢ ↑(N + i - 3 - 1) ≤ ↑N + 2
      · norm_cast; /-> ⊢ N + i - 3 - 1 ≤ N + 2 -/ omega
      --> ⊢ ‖μ (N + i - 3 - 2)‖ ≤ G0 * (sg * P) ^ (N + 2) * Real.exp (A + aa * P ^ 2 + 2 - ↑N)
      · exact bμ _ (by omega) (by omega)

end PT
end

/-! Polynomials in one and two variables, as lists of real coefficients. -/
noncomputable section
namespace PT
open Complex Finset

def ev (K : ℕ) (c : ℕ → ℝ) (z : ℂ) : ℂ := ∑ k ∈ range K, c k * z ^ k
def Supp (K : ℕ) (c : ℕ → ℝ) : Prop := ∀ k, K ≤ k → c k = 0
def cnv (a b : ℕ → ℝ) (k : ℕ) : ℝ := ∑ i ∈ range (k + 1), a i * b (k - i)

variable {K L A B : ℕ} {a b : ℕ → ℝ} {z : ℂ} {r : ℝ}

lemma ev_norm (h : ‖z‖ ≤ r) : ‖ev K a z‖ ≤ ∑ k ∈ range K, |a k| * r ^ k :=
  norm_sum_le_of_le _ fun k _ => by simp only [norm_mul, norm_real, Real.norm_eq_abs, norm_pow]; /-> ⊢ |a k| * ‖z‖ ^ k ≤ |a k| * r ^ k -/ gcongr

lemma ev_congr (h : ∀ k < K, a k = b k) : ev K a z = ev K b z :=
  sum_congr rfl fun k hk => by rw [h k (mem_range.1 hk)]
lemma ev_add : ev K (fun k => a k + b k) z = ev K a z + ev K b z := by simp [ev, add_mul, sum_add_distrib]
lemma ev_sub : ev K (fun k => a k - b k) z = ev K a z - ev K b z := by simp [ev, sub_mul]
lemma ev_smul : ev K (fun k => r * a k) z = r * ev K a z := by simp [ev, mul_sum, mul_assoc]
lemma ev_sum {c : ℕ → ℕ → ℝ} : ev K (fun k => ∑ i ∈ range L, c i k) z = ∑ i ∈ range L, ev K (c i) z := by
  simp only [ev, ofReal_sum, sum_mul]; /-> ⊢ ∑ x ∈ range K, ∑ i ∈ range L, ↑(c i x) * z ^ x = ∑ i ∈ range L, ∑ k ∈ range K, ↑(c i k) * z ^ k -/ exact sum_comm

lemma Supp.ev (h : Supp K a) (le : K ≤ L) : ev L a z = ev K a z :=
  (sum_subset (range_mono le) fun k _ hk => by simp [h k (by simpa using hk)]).symm

lemma Supp.cnv (ha : Supp A a) (hb : Supp B b) : Supp (A + B) (cnv a b) := fun k hk =>
  sum_eq_zero fun i _ => by
    --> ⊢ a i * b (k - i) = 0
    by_cases h : A ≤ i
    --> h : A ≤ i
    · simp [ha i h]
    --> h : ¬A ≤ i
    · simp [hb (k - i) (by omega)]

lemma sum_cut {M : Type} [AddCommMonoid M] (f : ℕ → M) (le : K ≤ L) :
    ∑ k ∈ range K, f k = ∑ k ∈ range L, if k < K then f k else 0 := by
  rw [← sum_filter]; congr 1; ext; simp; /-> ⊢ a✝ < K → a✝ < L -/ omega

lemma ev_cnv (le : K ≤ L) :
    ev K (cnv a b) z = ∑ i ∈ range L, ∑ j ∈ range L, if i + j < K then a i * z ^ i * (b j * z ^ j) else 0 :=
  calc _ = ∑ k ∈ range K, ∑ i ∈ range (k + 1), a i * z ^ i * (b (k - i) * z ^ (k - i)) := by
        simp only [ev, cnv, ofReal_sum, sum_mul]
        --> ⊢ ∑ x ∈ range K, ∑ i ∈ range (x + 1), ↑(a i * b (x - i)) * z ^ x = …
        refine sum_congr rfl fun k _ => sum_congr rfl fun i hi => ?_
        --> k : ℕ;  x✝ : k ∈ range K;  i : ℕ;  hi : i ∈ range (k + 1)
        --> ⊢ ↑(a i * b (k - i)) * z ^ k = ↑(a i) * z ^ i * (↑(b (k - i)) * z ^ (k - i))
        rw [← pow_mul_pow_sub z (mem_range_succ_iff.1 hi)]; push_cast; /-> ⊢ ↑(a i) * ↑(b (k - i)) * (z ^ i * z ^ (k - i)) = ↑(a i) * z ^ i * (↑(b (k - i)) * z ^ (k - i)) -/ ring
    _ = _ := by
        rw [sum_range_diag_flip K fun i j => a i * z ^ i * (b j * z ^ j), sum_cut _ le]
        --> ⊢ (∑ k ∈ range L, if k < K then ∑ k_1 ∈ range (K - k), ↑(a k) * z ^ k * (↑(b k_1) * z ^ k_1) else 0) = …
        refine sum_congr rfl fun i _ => ?_
        --> i : ℕ;  x✝ : i ∈ range L
        --> ⊢ (if i < K then ∑ k ∈ range (K - i), ↑(a i) * z ^ i * (↑(b k) * z ^ k) else 0) = …
        split_ifs with h
        --> h : i < K
        --> ⊢ ∑ k ∈ range (K - i), ↑(a i) * z ^ i * (↑(b k) * z ^ k) = ∑ j ∈ range L, if i + j < K then ↑(a i) * z ^ i * (↑(b j) * z ^ j) else 0
        · rw [sum_cut _ (show K - i ≤ L by omega)]; /-> ⊢ (∑ k ∈ range L, if k < K - i then ↑(a i) * z ^ i * (↑(b k) * z ^ k) else 0) = … -/ simp only [lt_tsub_iff_left]
        --> h : ¬i < K  ⊢ 0 = ∑ j ∈ range L, if i + j < K then ↑(a i) * z ^ i * (↑(b j) * z ^ j) else 0
        · exact (sum_eq_zero fun j _ => if_neg (by omega)).symm

lemma ev_mul (ha : Supp A a) (hb : Supp B b) (le : A + B ≤ K) : ev K (cnv a b) z = ev A a z * ev B b z := by
  rw [ev_cnv le_rfl, ← ha.ev (L := K) (by omega), ← hb.ev (L := K) (by omega), ev, ev, sum_mul_sum]
  --> ⊢ (∑ i ∈ range K, ∑ j ∈ range K, if i + j < K then ↑(a i) * z ^ i * (↑(b j) * z ^ j) else 0) = ∑ i ∈ range K, ∑ j ∈ range K, ↑(a i) * z ^ i * (↑(b j) * z ^ j)
  refine sum_congr rfl fun i _ => sum_congr rfl fun j _ => ite_eq_left_iff.2 fun _ => ?_
  --> i : ℕ;  x✝² : i ∈ range K;  j : ℕ;  x✝¹ : j ∈ range K;  x✝ : ¬i + j < K
  --> ⊢ 0 = ↑(a i) * z ^ i * (↑(b j) * z ^ j)
  by_cases h : A ≤ i
  --> h : A ≤ i
  · simp [ha i h]
  --> h : ¬A ≤ i
  · simp [hb j (by omega)]

lemma ev_trunc (le : K ≤ L) (hz : ‖z‖ ≤ r) (r1 : r ≤ 1) :
    ‖ev K (cnv a b) z - ev L a z * ev L b z‖ ≤ (∑ i ∈ range L, |a i|) * (∑ i ∈ range L, |b i|) * r ^ K := by
  have r0 := (norm_nonneg _).trans hz
  --> r0 : 0 ≤ r
  rw [ev_cnv le, ev, ev, sum_mul_sum, sum_mul_sum]
  --> ⊢ ‖(∑ i ∈ range L, ∑ j ∈ range L, if i + j < K then ↑(a i) * z ^ i * (↑(b j) * z ^ j) else 0) - ∑ i ∈ range L, ∑ j ∈ range L, ↑(a i) * z ^ i * (↑(b j) * z ^ j)‖ ≤ (∑ i ∈ range L, ∑ j ∈ range L, |a i| * |b j|) * r ^ K
  simp only [← sum_sub_distrib, sum_mul]
  --> ⊢ ‖∑ x ∈ range L, ∑ x_1 ∈ range L, ((if x + x_1 < K then ↑(a x) * z ^ x * (↑(b x_1) * z ^ x_1) else 0) - ↑(a x) * z ^ x * (↑(b x_1) * z ^ x_1))‖ ≤ ∑ x ∈ range L, ∑ i ∈ range L, |a x| * |b i| * r ^ K
  refine norm_sum_le_of_le _ fun i _ => norm_sum_le_of_le _ fun j _ => ?_
  --> i : ℕ;  x✝¹ : i ∈ range L;  j : ℕ;  x✝ : j ∈ range L
  --> ⊢ ‖(if i + j < K then ↑(a i) * z ^ i * (↑(b j) * z ^ j) else 0) - ↑(a i) * z ^ i * (↑(b j) * z ^ j)‖ ≤ |a i| * |b j| * r ^ K
  split_ifs with h
  --> h : i + j < K
  --> ⊢ ‖↑(a i) * z ^ i * (↑(b j) * z ^ j) - ↑(a i) * z ^ i * (↑(b j) * z ^ j)‖ ≤ |a i| * |b j| * r ^ K
  · simp; /-> ⊢ 0 ≤ |a i| * |b j| * r ^ K -/ positivity
  --> h : ¬i + j < K  ⊢ ‖0 - ↑(a i) * z ^ i * (↑(b j) * z ^ j)‖ ≤ |a i| * |b j| * r ^ K
  · calc _ = |a i| * |b j| * ‖z‖ ^ (i + j) := by simp; /-> ⊢ |a i| * ‖z‖ ^ i * (|b j| * ‖z‖ ^ j) = |a i| * |b j| * ‖z‖ ^ (i + j) -/ ring
      _ ≤ _ := by
        gcongr _ * ?_
        --> ⊢ ‖z‖ ^ (i + j) ≤ r ^ K
        exact (pow_le_pow_left₀ (norm_nonneg _) hz _).trans (pow_le_pow_of_le_one r0 r1 (by omega))

lemma sum_pairs {M : Type} [AddCommMonoid M] (f : ℕ → M) (A B : ℕ) :
    ∑ n ∈ range (A * B), f n = ∑ u ∈ range A, ∑ c ∈ range B, f (u * B + c) := by
  induction A with
  | zero => simp
  | succ A ih => rw [Nat.succ_mul, sum_range_add, ih, sum_range_succ]

lemma sum_divmod (f : ℕ → ℕ → ℝ) (A B : ℕ) :
    ∑ n ∈ range (A * B), f (n % B) (n / B) = ∑ c ∈ range B, ∑ u ∈ range A, f c u := by
  rw [sum_pairs, sum_comm]
  --> ⊢ ∑ y ∈ range B, ∑ x ∈ range A, f ((x * B + y) % B) ((x * B + y) / B) = ∑ c ∈ range B, ∑ u ∈ range A, f c u
  refine sum_congr rfl fun c hc => sum_congr rfl fun u _ => ?_
  --> c : ℕ;  hc : c ∈ range B;  u : ℕ;  x✝ : u ∈ range A  ⊢ f ((u * B + c) % B) ((u * B + c) / B) = f c u
  have hc := mem_range.1 hc
  --> hc : c < B
  rw [Nat.mul_add_mod_of_lt hc, add_comm, Nat.add_mul_div_right _ _ (by omega), Nat.div_eq_of_lt hc, zero_add]

def ev2 (N K : ℕ) (c : ℕ → ℕ → ℝ) (E y : ℂ) : ℂ := ∑ n ∈ range N, ev K (c n) E * y ^ n

def Rep (E y : ℂ) (c : ℕ → ℕ → ℝ) (v : ℂ) : Prop :=
  ∃ u : ℕ → ℂ, (∀ n, HasSum (fun k => c n k * E ^ k) (u n)) ∧ HasSum (fun n => u n * y ^ n) v

variable {E y v w : ℂ} {c d : ℕ → ℕ → ℝ} {N : ℕ}

lemma rep_ev2 (E y : ℂ) (h : ∀ n k, N ≤ n ∨ K ≤ k → c n k = 0) : Rep E y c (ev2 N K c E y) :=
  ⟨fun n => ev K (c n) E, fun n => hasSum_sum_of_ne_finset_zero fun k hk => by simp [h n k (.inr (by simpa using hk))],
    hasSum_sum_of_ne_finset_zero fun n hn => by simp [ev, fun k => h n k (.inl (by simpa using hn))]⟩

lemma Rep.unique (h : Rep E y c v) (h' : Rep E y d w) (e : ∀ n k, c n k = d n k) : v = w := by
  obtain rfl : c = d := funext₂ e
  obtain ⟨u, h1, h2⟩ := h; obtain ⟨u', h3, h4⟩ := h'
  --> u : ℕ → ℂ;  h1 : ∀ (n : ℕ), HasSum (fun k => ↑(c n k) * E ^ k) (u n)
  --> h2 : HasSum (fun n => u n * y ^ n) v;  u' : ℕ → ℂ
  --> h3 : ∀ (n : ℕ), HasSum (fun k => ↑(c n k) * E ^ k) (u' n);  h4 : HasSum (fun n => u' n * y ^ n) w
  obtain rfl : u = u' := funext fun n => (h1 n).unique (h3 n)
  exact h2.unique h4

lemma Rep.add (h : Rep E y c v) (h' : Rep E y d w) : Rep E y (fun n k => c n k + d n k) (v + w) := by
  obtain ⟨u, h1, h2⟩ := h; obtain ⟨u', h3, h4⟩ := h'
  --> u : ℕ → ℂ;  h1 : ∀ (n : ℕ), HasSum (fun k => ↑(c n k) * E ^ k) (u n)
  --> h2 : HasSum (fun n => u n * y ^ n) v;  u' : ℕ → ℂ
  --> h3 : ∀ (n : ℕ), HasSum (fun k => ↑(d n k) * E ^ k) (u' n);  h4 : HasSum (fun n => u' n * y ^ n) w
  exact ⟨fun n => u n + u' n, fun n => by simpa [add_mul] using (h1 n).add (h3 n), by simpa [add_mul] using h2.add h4⟩

lemma Rep.smul (h : Rep E y c v) (r : ℝ) : Rep E y (fun n k => r * c n k) (r * v) := by
  obtain ⟨u, h1, h2⟩ := h
  --> u : ℕ → ℂ;  h1 : ∀ (n : ℕ), HasSum (fun k => ↑(c n k) * E ^ k) (u n)
  --> h2 : HasSum (fun n => u n * y ^ n) v
  exact ⟨fun n => r * u n, fun n => by simpa [mul_assoc] using (h1 n).mul_left (r : ℂ), by simpa [mul_assoc] using h2.mul_left (r : ℂ)⟩

lemma Rep.mulY (h : Rep E y c v) (j : ℕ) : Rep E y (fun n k => if n < j then 0 else c (n - j) k) (v * y ^ j) := by
  obtain ⟨u, h1, h2⟩ := h
  --> u : ℕ → ℂ;  h1 : ∀ (n : ℕ), HasSum (fun k => ↑(c n k) * E ^ k) (u n)
  --> h2 : HasSum (fun n => u n * y ^ n) v
  refine ⟨_, fun n => ?_, hasSum_shift h2 j⟩
  --> n : ℕ  ⊢ HasSum (fun k => ↑(… n k) * E ^ k) (if n < j then 0 else u (n - j))
  by_cases h : n < j <;> simp [h, h1]

lemma Rep.mulE (h : Rep E y c v) : Rep E y (fun n k => if k < 1 then 0 else c n (k - 1)) (v * E) := by
  obtain ⟨u, h1, h2⟩ := h
  --> u : ℕ → ℂ;  h1 : ∀ (n : ℕ), HasSum (fun k => ↑(c n k) * E ^ k) (u n)
  --> h2 : HasSum (fun n => u n * y ^ n) v
  exact ⟨_, fun n => (hasSum_shift (h1 n) 1).congr_fun fun k => by simp only [apply_ite ofReal, ofReal_zero],
    (h2.mul_right E).congr_fun fun n => by ring⟩

lemma rep_zero (E y : ℂ) : Rep E y (fun _ _ => 0) 0 := ⟨0, by simp, by simp⟩

lemma Rep.ite (h : Rep E y c v) (h' : Rep E y d w) (p : Prop) [Decidable p] :
    Rep E y (fun n k => if p then c n k else d n k) (if p then v else w) := by
  by_cases hp : p <;> simpa [hp]

lemma ev2_norm {X : ℝ} (hE : ‖E‖ ≤ r) (hy : ‖y‖ ≤ X) :
    ‖ev2 N K c E y‖ ≤ ∑ n ∈ range N, (∑ k ∈ range K, |c n k| * r ^ k) * X ^ n :=
  norm_sum_le_of_le _ fun n _ => norm_mul_le_of_le (ev_norm hE) (by rw [norm_pow]; /-> ⊢ ‖y‖ ^ n ≤ X ^ n -/ gcongr)

lemma ev2_deriv (E y : ℂ) (h : ∀ k, c N k = 0) :
    HasDerivAt (ev2 N K c E) (ev2 N K (fun n k => (n + 1) * c (n + 1) k) E y) y := by
  have e : ev2 N K c E = ev2 (N + 1) K c E := by ext y; /-> ⊢ ev2 N K c E y = ev2 (N + 1) K c E y -/ simp [ev2, sum_range_succ, ev, h]
  rw [e]
  --> ⊢ HasDerivAt (ev2 (N + 1) K c E) (ev2 N K (fun n k => (↑n + 1) * c (n + 1) k) E y) y
  refine (HasDerivAt.fun_sum fun n _ => (hasDerivAt_pow n y).const_mul (ev K (c n) E)).congr_deriv ?_
  --> ⊢ ∑ i ∈ range (N + 1), ev K (c i) E * (↑i * y ^ (i - 1)) = ev2 N K (fun n k => (↑n + 1) * c (n + 1) k) E y
  simp only [sum_range_succ', ev2, ev_smul, Nat.cast_zero, zero_mul, mul_zero, add_zero]
  --> ⊢ ∑ k ∈ range N, ev K (c (k + 1)) E * (↑(k + 1) * y ^ (k + 1 - 1)) = ∑ x ∈ range N, ↑(↑x + 1) * ev K (c (x + 1)) E * y ^ x
  exact sum_congr rfl fun n _ => by simp; /-> n : ℕ;  x✝ : n ∈ range N  ⊢ ev K (c (n + 1)) E * ((↑n + 1) * y ^ n) = (↑n + 1) * ev K (c (n + 1)) E * y ^ n -/ ring

lemma ev2_zero (h : ∀ k, c N k = 0) : ev2 N K c E 0 = ev K (c 0) E := by
  cases N
  --> h : ∀ (k : ℕ), c 0 k = 0  ⊢ ev2 0 K c E 0 = ev K (c 0) E
  · simp [ev2, ev, h]
  --> h : ∀ (k : ℕ), c (n✝ + 1) k = 0  ⊢ ev2 (n✝ + 1) K c E 0 = ev K (c 0) E
  · simp [ev2, sum_range_succ']

end PT
end

/-! Throughout the disk, the Wronskian of the two decaying solutions is small only near `E1`. -/
noncomputable section
namespace PT
open Complex Finset Numerics

variable {s : ℝ} {E : ℂ} {f g f' g' : ℂ → ℂ}

lemma co_zero (r n k : ℕ) (h : nN ≤ n ∨ nK ≤ k) : co r n k = 0 := if_neg (by omega)
lemma dco_zero (r n k : ℕ) (h : nN ≤ n ∨ nK ≤ k) : dco r n k = 0 := by rw [dco, co_zero _ _ _ (by omega), mul_zero]

lemma residual_le (hE : ‖E‖ ≤ rho) {y : ℂ} (hy : ‖y‖ ≤ XX) (r : ℕ) :
    ‖ev2 nN nK (fun n k => (n + 1) * dco r (n + 1) k) E y - (y ^ 3 - field * y + E) * ev2 nN nK (co r) E y‖ ≤ resid r := by
  have r0 := rep_ev2 E y (co_zero r)
  --> r0 : Rep E y (co r) (ev2 nN nK (co r) E y)
  have r2 := rep_ev2 (N := nN) (K := nK) (c := fun n k => (n + 1) * dco r (n + 1) k) E y fun n k h => by
    --> n k : ℕ;  h : nN ≤ n ∨ nK ≤ k  ⊢ (↑n + 1) * dco r (n + 1) k = 0
    rw [dco_zero _ _ _ (by omega), mul_zero]
  --> r2 : Rep E y (fun n k => (↑n + 1) * dco r (n + 1) k) (ev2 nN nK (fun n k => (↑n + 1) * dco r (n + 1) k) E y)
  have r3 := rep_ev2 (N := nN + 3) (K := nK + 1) (c := res r) E y fun n k h => by
    --> n k : ℕ;  h : nN + 3 ≤ n ∨ nK + 1 ≤ k  ⊢ res r n k = 0
    rw [res, dco_zero, co_zero, co_zero, co_zero]; simp; /-> ⊢ nN ≤ n ∨ nK ≤ k - 1 -/ all_goals omega
  --> r3 : Rep E y (res r) (ev2 (nN + 3) (nK + 1) (res r) E y)
  have := r3.unique (((r2.add ((r0.mulY 3).smul (-1))).add ((r0.mulY 1).smul field)).add (r0.mulE.smul (-1))) fun n k => by
    --> n k : ℕ
    --> ⊢ res r n k = (((↑n + 1) * dco r (n + 1) k + -1 * if n < 3 then 0 else co r (n - 3) k) + field * if n < 1 then 0 else co r (n - 1) k) + -1 * if k < 1 then 0 else co r n (k - 1)
    rw [res, h_eq]; /-> ⊢ ((((↑n + 1) * dco r (n + 1) k - if n < 3 then 0 else co r (n - 3) k) + …) - if k < 1 then 0 else co r n (k - 1)) = (((↑n + 1) * dco r (n + 1) k + -1 * if n < 3 then 0 else co r (n - 3) k) + field * if n < 1 then 0 else co r (n - 1) k) + … -/ ring
  --> this : ev2 (nN + 3) (nK + 1) (res r) E y = ev2 nN nK (fun n k => (↑n + 1) * dco r (n + 1) k) E y + ↑(-1) * (ev2 nN nK (co r) E y * y ^ 3) + ↑field * (ev2 nN nK (co r) E y * y ^ 1) + ↑(-1) * (ev2 nN nK (co r) E y * E)
  refine le_of_eq_of_le (congrArg _ ?_) (ev2_norm hE hy)
  --> ⊢ … = ev2 (nN + 3) (nK + 1) (res r) E y
  rw [this]; push_cast; /-> ⊢ … = ev2 nN nK (fun n k => (↑n + 1) * dco r (n + 1) k) E y + -1 * (ev2 nN nK (co r) E y * y ^ 3) + ↑field * (ev2 nN nK (co r) E y * y ^ 1) + -1 * (ev2 nN nK (co r) E y * E) -/ ring

lemma xp_eq {ι : ℂ} (h : ι ^ 2 = -1) (n : ℕ) : (ι * XX) ^ n = xp n 0 + ι * xp n 1 := by
  induction n with
  --> ⊢ (ι * ↑XX) ^ 0 = ↑(xp 0 0) + ι * ↑(xp 0 1)
  | zero => rw [xp, xp.eq_1 0 1]; simp
  --> ih : (ι * ↑XX) ^ n = ↑(xp n 0) + ι * ↑(xp n 1)
  --> ⊢ (ι * ↑XX) ^ (n + 1) = ↑(xp (n + 1) 0) + ι * ↑(xp (n + 1) 1)
  | succ n ih => rw [pow_succ, ih, xp.eq_1 (n + 1) 0, xp.eq_1 (n + 1) 1]; simp; /-> ⊢ (↑(xp n 0) + ι * ↑(xp n 1)) * (ι * ↑XX) = -(↑(xp n 1) * ↑XX) + ι * (↑(xp n 0) * ↑XX) -/ linear_combination xp n 1 * XX * h

lemma norm_iota (s1 : |s| = 1) (v : ℂ) : ‖s * I * v‖ = ‖v‖ := by simp [s1]

lemma end_le (s1 : |s| = 1) (hE : ‖E‖ ≤ rho) (c : ℕ → ℕ → ℕ → ℝ) :
    ‖ev2 nN nK (c 0) E (s * I * XX) + s * I * ev2 nN nK (c 1) E (s * I * XX)‖ ≤
    ∑ k ∈ range nK, (|∑ n ∈ range nN, (c 0 n k * xp n 0 - c 1 n k * xp n 1)| +
      |∑ n ∈ range nN, (c 0 n k * xp n 1 + c 1 n k * xp n 0)|) * rp k := by
  simp only [add_mul, sum_add_distrib (s := range nK)]
  --> ⊢ … ≤ ∑ x ∈ range nK, |∑ n ∈ range nN, (c 0 n x * xp n 0 - c 1 n x * xp n 1)| * rp x + ∑ x ∈ range nK, |∑ n ∈ range nN, (c 0 n x * xp n 1 + c 1 n x * xp n 0)| * rp x
  refine le_of_eq_of_le (congrArg _ ?_) (norm_add_le_of_le (ev_norm hE) ((norm_iota s1 _).trans_le (ev_norm hE)))
  --> ⊢ … = ev nK (fun x => …) E + ↑s * I * ev nK (fun x => …) E
  rw [ev_sum, ev_sum]
  --> ⊢ … = ∑ i ∈ range nN, ev nK (fun x => c 0 i x * xp i 0 - c 1 i x * xp i 1) E + ↑s * I * ∑ i ∈ range nN, ev nK (fun x => c 0 i x * xp i 1 + c 1 i x * xp i 0) E
  simp only [ev2, xp_eq (iota_sq s1), mul_sum, ← sum_add_distrib, ev_add, ev_sub, mul_comm (c _ _ _), ev_smul]
  --> ⊢ ∑ x ∈ range nN, (ev nK (c 0 x) E * (↑(xp x 0) + ↑s * I * ↑(xp x 1)) + ↑s * I * (ev nK (c 1 x) E * (↑(xp x 0) + ↑s * I * ↑(xp x 1)))) = ∑ x ∈ range nN, (↑(xp x 0) * ev nK (c 0 x) E - ↑(xp x 1) * ev nK (c 1 x) E + ↑s * I * (↑(xp x 1) * ev nK (c 0 x) E + ↑(xp x 0) * ev nK (c 1 x) E))
  exact sum_congr rfl fun n _ => by linear_combination xp n 1 * ev nK (c 1 n) E * iota_sq s1

def edge (s : ℝ) (E : ℂ) (n : ℕ) : ℂ := ev nK (co 0 n) E + s * I * ev nK (co 1 n) E

lemma edge_close (H : Facts) (s1 : |s| = 1) (S : Sol s E f g) (d : Dec f g) (hE : ‖E‖ ≤ rho) :
    ‖g 0 * edge s E 0 - f 0 * (s * I * edge s E 1)‖ ≤ epsB * nm (f 0) (g 0) := by
  have X0 := H.2.2.2.2.2.1.1
  --> X0 : 0 ≤ XX
  have c1 := one_le_CC ((norm_nonneg _).trans hE)
  --> c1 : 1 ≤ CC
  have n0 := nm_nonneg (f 0) (g 0)
  --> n0 : 0 ≤ nm (f 0) (g 0)
  have bf : ∀ x : ℝ, 0 ≤ x → ‖f x‖ ≤ CC * nm (f 0) (g 0) := fun x hx =>
    (S.bound H s1 d hE hx).trans (mul_le_of_le_one_right (by positivity) (by simpa))
  have nx : ∀ x ∈ Set.Ico 0 XX, ‖(x : ℂ)‖ ≤ XX := fun x hx => by rw [norm_real, Real.norm_of_nonneg hx.1]; /-> x : ℝ;  hx : x ∈ Set.Ico 0 XX  ⊢ x ≤ XX -/ exact hx.2.le
  have bg := norm_image_sub_le_of_norm_deriv_le_segment' (a := 0) (b := XX) (fun x _ => (S.real x).2.hasDerivWithinAt)
    (fun x hx => norm_mul_le_of_le (norm_q s1 (nx x hx) hE) (bf x hx.1)) XX ⟨X0, le_rfl⟩
  --> bg : ‖g ↑XX - g ↑0‖ ≤ (XX ^ 3 + |field| * XX + rho) * (CC * nm (f 0) (g 0)) * (XX - 0)
  have bg := norm_add_le_of_le bg (nm_right (f 0) (g 0))
  --> bg : ‖g ↑XX - g ↑0 + g 0‖ ≤ (XX ^ 3 + |field| * XX + rho) * (CC * nm (f 0) (g 0)) * (XX - 0) + nm (f 0) (g 0)
  rw [ofReal_zero, sub_add_cancel] at bg
  --> bg : ‖g ↑XX‖ ≤ (XX ^ 3 + |field| * XX + rho) * (CC * nm (f 0) (g 0)) * (XX - 0) + nm (f 0) (g 0)
  have dy : ∀ t : ℝ, HasDerivAt (fun t : ℝ => s * I * t) (s * I) t := fun t => (hasDerivAt_const_mul (s * I : ℂ)).comp_ofReal
  have d0 : ∀ r (t : ℝ), HasDerivAt (fun t : ℝ => ev2 nN nK (co r) E (s * I * t)) (ev2 nN nK (dco r) E (s * I * t) * (s * I)) t :=
    fun r t => (ev2_deriv E _ fun k => co_zero r _ k (.inl le_rfl)).comp t (dy t)
  have d1 : ∀ r (t : ℝ), HasDerivAt (fun t : ℝ => ev2 nN nK (dco r) E (s * I * t))
      (ev2 nN nK (fun n k => (n + 1) * dco r (n + 1) k) E (s * I * t) * (s * I)) t :=
    fun r t => (ev2_deriv E _ fun k => dco_zero r _ k (.inl le_rfl)).comp t (dy t)
  have D := fun t => ((S.real t).2.fun_mul ((d0 0 t).fun_add ((d0 1 t).const_mul (s * I : ℂ)))).fun_sub
    ((S.real t).1.fun_mul (((d1 0 t).fun_add ((d1 1 t).const_mul (s * I : ℂ))).const_mul (s * I : ℂ)))
  have mv := norm_image_sub_le_of_norm_deriv_le_segment' (a := 0) (b := XX) (C := CC * nm (f 0) (g 0) * (resid 0 + resid 1))
    (fun x _ => (D x).hasDerivWithinAt) (fun x hx => by
      --> x : ℝ;  hx : x ∈ Set.Ico 0 XX  ⊢ (long)
      have hy := (norm_iota s1 _).trans_le (nx x hx)
      --> hy : ‖↑s * I * ↑x‖ ≤ XX  ⊢ (long)
      refine le_of_eq_of_le (congrArg _ ?_) (norm_mul_le_of_le (bf x hx.1)
        (norm_add_le_of_le (residual_le hE hy 0) ((norm_iota s1 _).trans_le (residual_le hE hy 1))))
      have := iota_sq s1
      --> this : (↑s * I) ^ 2 = -1  ⊢ (long)
      clear * - this
      unfold q; generalize (s * I : ℂ) = ι at *; grobner) XX ⟨X0, le_rfl⟩
  have := norm_sub_le_of_le (norm_sub_le_of_le (norm_mul_le_of_le bg (show _ ≤ end0 from end_le s1 hE co))
    (norm_mul_le_of_le (bf XX X0) ((norm_iota s1 _).trans_le (show _ ≤ end1 from end_le s1 hE dco)))) mv
  simp only [sub_sub_cancel, ofReal_zero, mul_zero, ev2_zero fun k => co_zero _ _ k (.inl le_rfl),
    ev2_zero fun k => dco_zero _ _ k (.inl le_rfl), show ∀ r, dco r 0 = co r 1 from fun r => by ext; simp [dco]] at this
  --> this : ‖g 0 * (ev nK (co 0 0) E + ↑s * I * ev nK (co 1 0) E) - f 0 * (↑s * I * (ev nK (co 0 1) E + ↑s * I * ev nK (co 1 1) E))‖ ≤ ((XX ^ 3 + |field| * XX + rho) * (CC * nm (f 0) (g 0)) * (XX - 0) + nm (f 0) (g 0)) * end0 + CC * nm (f 0) (g 0) * end1 + CC * nm (f 0) (g 0) * (resid 0 + resid 1) * (XX - 0)
  exact this.trans (le_of_eq (by rw [epsB, h_eq]; /-> ⊢ ((XX ^ 3 + |field| * XX + rho) * (CC * nm (f 0) (g 0)) * (XX - 0) + nm (f 0) (g 0)) * end0 + CC * nm (f 0) (g 0) * end1 + CC * nm (f 0) (g 0) * (resid 0 + resid 1) * (XX - 0) = ((1 + CC * (XX ^ 3 + |field| * XX + rho) * XX) * end0 + CC * end1 + CC * (resid 0 + resid 1) * XX) * nm (f 0) (g 0) -/ ring))

lemma parallel {a b p p' : ℂ} {e P : ℝ} (h : ‖b * p - a * p'‖ ≤ e * nm a b) (n : 1 / 2 ≤ nm a b) (hp : ‖p‖ ≤ P) (hp' : ‖p'‖ ≤ P) :
    ∃ c : ℂ, ‖c‖ ≤ 2 * P ∧ ‖p - c * a‖ ≤ e ∧ ‖p' - c * b‖ ≤ e := by
  wlog le : ‖b‖ ≤ ‖a‖
  --> this : ∀ {a b p p' : ℂ} {e P : ℝ}, ‖b * p - a * p'‖ ≤ e * nm a b → 1 / 2 ≤ nm a b → ‖p‖ ≤ P → ‖p'‖ ≤ P → ‖b‖ ≤ ‖a‖ → ∃ c, ‖c‖ ≤ 2 * P ∧ ‖p - c * a‖ ≤ e ∧ ‖p' - c * b‖ ≤ e
  --> le : ¬‖b‖ ≤ ‖a‖
  · rw [nm, max_comm] at h n; rw [norm_sub_rev] at h
    --> h : ‖a * p' - b * p‖ ≤ e * max ‖b‖ ‖a‖;  n : 1 / 2 ≤ max ‖b‖ ‖a‖
    obtain ⟨c, h1, h2, h3⟩ := this h n hp' hp (le_of_not_ge le)
    --> c : ℂ;  h1 : ‖c‖ ≤ 2 * P;  h2 : ‖p' - c * b‖ ≤ e;  h3 : ‖p - c * a‖ ≤ e
    exact ⟨c, h1, h3, h2⟩
  --> le : ‖b‖ ≤ ‖a‖
  rw [nm, max_eq_left le] at h n
  --> h : ‖b * p - a * p'‖ ≤ e * ‖a‖;  n : 1 / 2 ≤ ‖a‖
  have a0 : 0 < ‖a‖ := by linarith
  have ne := norm_pos_iff.1 a0
  --> ne : a ≠ 0
  have h3 : ‖p' - p / a * b‖ ≤ e := by
    rwa [show p' - p / a * b = -(b * p - a * p') / a by field_simp; ring, norm_div, norm_neg, div_le_iff₀ a0]
  refine ⟨p / a, ?_, by simpa [ne] using (norm_nonneg _).trans h3, h3⟩
  --> ⊢ ‖p / a‖ ≤ 2 * P
  rw [norm_div, div_le_iff₀ a0]; /-> ⊢ ‖p‖ ≤ 2 * P * ‖a‖ -/ nlinarith [norm_nonneg p]

lemma supp_quad (a b c : ℝ) : Supp 3 (quad a b c) := fun k hk => by
  --> ⊢ quad a b c k = 0
  rw [quad, if_neg, if_neg, if_neg] <;> omega
lemma ev_quad (a b c : ℝ) : ev 3 (quad a b c) E = a + b * E + c * E ^ 2 := by simp [ev, sum_range_succ, quad]

lemma ev_pair (a b : ℝ) : ev 3 (quad (a ^ 2 + b ^ 2) (-2 * a) 1) E = (E - ⟨a, -b⟩) * (E - ⟨a, b⟩) := by
  rw [ev_quad, mk_eq_add_mul_I, mk_eq_add_mul_I a]; push_cast; /-> ⊢ ↑a ^ 2 + ↑b ^ 2 + -2 * ↑a * E + 1 * E ^ 2 = (E - (↑a + -↑b * I)) * (E - (↑a + ↑b * I)) -/ linear_combination (b : ℂ) ^ 2 * I_sq

lemma product_ge (H : Facts) (re : E.re ≤ Er) (im : 0 ≤ E.im) (j : ℕ) (hj : j ≤ nZ) : Supp (3 * j + 3) (Numerics.product j) ∧
    (if Ei = 0 then 1 else Ei) * (∏ i ∈ range j, (root i 0 - Er) ^ 2) * ‖E - E1‖ ≤ ‖ev (3 * j + 3) (Numerics.product j) E‖ := by
  induction j with
  | zero =>
    --> hj : 0 ≤ nZ
    --> ⊢ Supp (3 * 0 + 3) (product 0) ∧ ((if Ei = 0 then 1 else Ei) * ∏ i ∈ range 0, (root i 0 - Er) ^ 2) * ‖E - E1‖ ≤ ‖ev (3 * 0 + 3) (product 0) E‖
    have e : Numerics.product 0 = if Ei = 0 then quad (-Er) 1 0 else quad (Er ^ 2 + Ei ^ 2) (-2 * Er) 1 := by
      ext k; /-> k : ℕ  ⊢ product 0 k = (if Ei = 0 then quad (-Er) 1 0 else quad (Er ^ 2 + Ei ^ 2) (-2 * Er) 1) k -/ rw [Numerics.product, if_pos rfl, ite_apply]
    rw [e]
    --> ⊢ Supp (3 * 0 + 3) (if Ei = 0 then quad (-Er) 1 0 else quad (Er ^ 2 + Ei ^ 2) (-2 * Er) 1) ∧ … ≤ ‖ev (3 * 0 + 3) (if Ei = 0 then quad (-Er) 1 0 else quad (Er ^ 2 + Ei ^ 2) (-2 * Er) 1) E‖
    split_ifs with h0 <;> refine ⟨supp_quad _ _ _, ?_⟩
    --> h0 : Ei = 0
    --> ⊢ (1 * ∏ i ∈ range 0, (root i 0 - Er) ^ 2) * ‖E - E1‖ ≤ ‖ev (3 * 0 + 3) (quad (-Er) 1 0) E‖
    · simp [ev_quad, E1, h0, mk_eq_add_mul_I, neg_add_eq_sub]
    --> h0 : ¬Ei = 0
    --> ⊢ (Ei * ∏ i ∈ range 0, (root i 0 - Er) ^ 2) * ‖E - E1‖ ≤ ‖ev (3 * 0 + 3) (quad (Er ^ 2 + Ei ^ 2) (-2 * Er) 1) E‖
    · rw [mul_zero, zero_add, ev_pair, norm_mul, prod_range_zero, mul_one, E1]
      --> ⊢ Ei * ‖E - { re := Er, im := Ei }‖ ≤ ‖E - { re := Er, im := -Ei }‖ * ‖E - { re := Er, im := Ei }‖
      gcongr; /-> ⊢ Ei ≤ ‖E - { re := Er, im := -Ei }‖ -/ exact le_trans (by simpa) (im_le_norm _)
  | succ j ih =>
    --> ih : j ≤ nZ → Supp (3 * j + 3) (product j) ∧ ((if Ei = 0 then 1 else Ei) * ∏ i ∈ range j, (root i 0 - Er) ^ 2) * ‖E - E1‖ ≤ ‖ev (3 * j + 3) (product j) E‖
    --> hj : j + 1 ≤ nZ
    --> ⊢ Supp (3 * (j + 1) + 3) (product (j + 1)) ∧ ((if Ei = 0 then 1 else Ei) * ∏ i ∈ range (j + 1), (root i 0 - Er) ^ 2) * ‖E - E1‖ ≤ ‖ev (3 * (j + 1) + 3) (product (j + 1)) E‖
    obtain ⟨h1, h2⟩ := ih (by omega)
    --> h1 : Supp (3 * j + 3) (product j)
    --> h2 : ((if Ei = 0 then 1 else Ei) * ∏ i ∈ range j, (root i 0 - Er) ^ 2) * ‖E - E1‖ ≤ ‖ev (3 * j + 3) (product j) E‖
    have e : Numerics.product (j + 1) = cnv (Numerics.product j) (quad (root j 0 ^ 2 + root j 1 ^ 2) (-2 * root j 0) 1) := by
      ext k; rw [Numerics.product, if_neg (by omega)]; /-> k : ℕ  ⊢ ∑ i ∈ range (k + 1), product (j + 1 - 1) i * quad (root (j + 1 - 1) 0 ^ 2 + root (j + 1 - 1) 1 ^ 2) (-2 * root (j + 1 - 1) 0) 1 (k - i) = cnv (product j) … k -/ rfl
    have r0 := sub_nonneg.2 (H.2.2.2.2.2.1.2.1 j hj)
    --> r0 : 0 ≤ root j 0 - Er
    have far : ∀ b, root j 0 - Er ≤ ‖E - ⟨root j 0, b⟩‖ := fun b => by
      --> b : ℝ  ⊢ root j 0 - Er ≤ ‖E - { re := root j 0, im := b }‖
      rw [norm_sub_rev]; /-> ⊢ root j 0 - Er ≤ ‖{ re := root j 0, im := b } - E‖ -/ exact le_trans (by simp only [sub_re]; linarith) (re_le_norm _)
    rw [e, ev_mul h1 (supp_quad _ _ _) (by omega), ev_pair, norm_mul, norm_mul, prod_range_succ]
    --> ⊢ Supp (3 * (j + 1) + 3) (cnv (product j) (quad (root j 0 ^ 2 + root j 1 ^ 2) (-2 * root j 0) 1)) ∧ (if Ei = 0 then 1 else Ei) * ((∏ x ∈ range j, (root x 0 - Er) ^ 2) * (root j 0 - Er) ^ 2) * ‖E - E1‖ ≤ ‖ev (3 * j + 3) (product j) E‖ * (‖E - { re := root j 0, im := -root j 1 }‖ * ‖E - { re := root j 0, im := root j 1 }‖)
    exact ⟨h1.cnv (supp_quad _ _ _), le_of_eq_of_le (by ring)
      (mul_le_mul h2 (mul_le_mul (far _) (far _) r0 (norm_nonneg _)) (by positivity) (norm_nonneg _))⟩

lemma global (H : Facts) (S : Sol 1 E f g) (d : Dec f g) (n : 1 / 2 ≤ nm (f 0) (g 0))
    (S' : Sol (-1) E f' g') (d' : Dec f' g') (n' : 1 / 2 ≤ nm (f' 0) (g' 0)) (hE : ‖E‖ ≤ rho) (re : E.re ≤ Er) (im : 0 ≤ E.im) :
    ‖E - E1‖ ≤ epsG + KK * ‖f 0 * g' 0 + g 0 * f' 0‖ := by
  have m1 : |(-1 : ℝ)| = 1 := by simp
  have cn : ∀ r n, ‖ev nK (co r n) E‖ ≤ conorm r n := fun r n => ev_norm hE
  have c0 := fun r n => (norm_nonneg _).trans (cn r n)
  --> c0 : ∀ (r n : ℕ), 0 ≤ conorm r n
  have eb : ∀ {s : ℝ}, |s| = 1 → ‖edge s E 0‖ ≤ PB ∧ ‖s * I * edge s E 1‖ ≤ PB := fun {s} s1 => by
    --> s : ℝ;  s1 : |s| = 1  ⊢ ‖edge s E 0‖ ≤ PB ∧ ‖↑s * I * edge s E 1‖ ≤ PB
    have : ∀ n, ‖edge s E n‖ ≤ _ := fun n => norm_add_le_of_le (cn 0 n) ((norm_iota s1 _).trans_le (cn 1 n))
    --> this : ∀ (n : ℕ), ‖edge s E n‖ ≤ conorm 0 n + conorm 1 n
    rw [norm_iota s1, PB]
    --> ⊢ ‖edge s E 0‖ ≤ conorm 0 0 + conorm 1 0 + conorm 0 1 + conorm 1 1 ∧ ‖edge s E 1‖ ≤ conorm 0 0 + conorm 1 0 + conorm 0 1 + conorm 1 1
    constructor <;> linarith [this 0, this 1, c0 0 0, c0 0 1, c0 1 0, c0 1 1]
  obtain ⟨p1, p2⟩ := eb abs_one
  --> p1 : ‖edge 1 E 0‖ ≤ PB;  p2 : ‖↑1 * I * edge 1 E 1‖ ≤ PB
  obtain ⟨p3, p4⟩ := eb m1
  --> p3 : ‖edge (-1) E 0‖ ≤ PB;  p4 : ‖↑(-1) * I * edge (-1) E 1‖ ≤ PB
  obtain ⟨c, hc, e1, e2⟩ := parallel (edge_close H abs_one S d hE) n p1 p2
  --> c : ℂ;  hc : ‖c‖ ≤ 2 * PB;  e1 : ‖edge 1 E 0 - c * f 0‖ ≤ epsB
  --> e2 : ‖↑1 * I * edge 1 E 1 - c * g 0‖ ≤ epsB
  obtain ⟨c', hc', e3, e4⟩ := parallel (edge_close H m1 S' d' hE) n' p3 p4
  --> c' : ℂ;  hc' : ‖c'‖ ≤ 2 * PB;  e3 : ‖edge (-1) E 0 - c' * f' 0‖ ≤ epsB
  --> e4 : ‖↑(-1) * I * edge (-1) E 1 - c' * g' 0‖ ≤ epsB
  have sc : ∀ r n, Supp nK (co r n) := fun r n k hk => co_zero r n k (.inr hk)
  have ew : wron = fun k => cnv (co 1 0) (co 0 1) k - cnv (co 0 0) (co 1 1) k := rfl
  have sw : Supp (nK + nK) wron := fun k hk => by simp [ew, (sc _ _).cnv (sc _ _) k hk]
  have hw : ‖ev (nK + nK) wron E‖ ≤ 2 * PB ^ 2 * ‖f 0 * g' 0 + g 0 * f' 0‖ + (2 * PB * epsB + epsB ^ 2) := by
    have : ‖2 * ev (nK + nK) wron E‖ ≤ _ := le_of_eq_of_le (congrArg _ (by
        --> ⊢ 2 * ev (nK + nK) wron E = c * c' * (f 0 * g' 0 + g 0 * f' 0) + (edge 1 E 0 * (↑(-1) * I * edge (-1) E 1 - c' * g' 0) + ↑1 * I * edge 1 E 1 * (edge (-1) E 0 - c' * f' 0) + (edge (-1) E 0 * (↑1 * I * edge 1 E 1 - c * g 0) + ↑(-1) * I * edge (-1) E 1 * (edge 1 E 0 - c * f 0))) - ((edge 1 E 0 - c * f 0) * (↑(-1) * I * edge (-1) E 1 - c' * g' 0) + (↑1 * I * edge 1 E 1 - c * g 0) * (edge (-1) E 0 - c' * f' 0))
        rw [ew, ev_sub, ev_mul (sc _ _) (sc _ _) le_rfl, ev_mul (sc _ _) (sc _ _) le_rfl]
        --> ⊢ 2 * (ev nK (co 1 0) E * ev nK (co 0 1) E - ev nK (co 0 0) E * ev nK (co 1 1) E) = …
        simp only [edge]; push_cast
        linear_combination 2 * (ev nK (co 1 0) E * ev nK (co 0 1) E - ev nK (co 0 0) E * ev nK (co 1 1) E) * I_sq))
      (norm_sub_le_of_le (norm_add_le_of_le (norm_mul_le_of_le (norm_mul_le_of_le hc hc') (le_refl ‖f 0 * g' 0 + g 0 * f' 0‖))
        (norm_add_le_of_le (norm_add_le_of_le (norm_mul_le_of_le p1 e4) (norm_mul_le_of_le p2 e3))
          (norm_add_le_of_le (norm_mul_le_of_le p3 e2) (norm_mul_le_of_le p4 e1))))
        (norm_add_le_of_le (norm_mul_le_of_le e1 e4) (norm_mul_le_of_le e2 e3)))
    --> this : ‖2 * ev (nK + nK) wron E‖ ≤ 2 * PB * (2 * PB) * ‖f 0 * g' 0 + g 0 * f' 0‖ + (PB * epsB + PB * epsB + (PB * epsB + PB * epsB)) + (epsB * epsB + epsB * epsB)
    rw [norm_mul, Complex.norm_two] at this; /-> this : 2 * ‖ev (nK + nK) wron E‖ ≤ … -/ linarith
  obtain ⟨sp, hp⟩ := product_ge H re im nZ le_rfl
  --> sp : Supp (3 * nZ + 3) (product nZ)
  --> hp : ((if Ei = 0 then 1 else Ei) * ∏ i ∈ range nZ, (root i 0 - Er) ^ 2) * ‖E - E1‖ ≤ ‖ev (3 * nZ + 3) (product nZ) E‖
  have hq : ‖ev nP (fun k => cnv cofactor wron k - Numerics.product nZ k) E‖ ≤ errQ := ev_norm hE
  rw [ev_sub, ev_mul (A := nQ) (a := cofactor) (fun k hk => if_neg (by omega)) sw (by unfold nP; omega), sp.ev (by unfold nP; omega)] at hq
  --> hq : ‖ev nQ cofactor E * ev (nK + nK) wron E - ev (3 * nZ + 3) (product nZ) E‖ ≤ errQ
  have := norm_sub_le_of_le (norm_mul_le_of_le (show ‖ev nQ cofactor E‖ ≤ QN from ev_norm hE) hw) hq
  --> this : ‖ev nQ cofactor E * ev (nK + nK) wron E - (ev nQ cofactor E * ev (nK + nK) wron E - ev (3 * nZ + 3) (product nZ) E)‖ ≤ QN * (2 * PB ^ 2 * ‖f 0 * g' 0 + g 0 * f' 0‖ + (2 * PB * epsB + epsB ^ 2)) + errQ
  rw [sub_sub_cancel] at this
  --> this : ‖ev (3 * nZ + 3) (product nZ) E‖ ≤ …
  have l0 := H.2.2.2.2.2.1.2.2
  --> l0 : 0 < ell
  change ell * _ ≤ _ at hp
  --> hp : ell * ‖E - E1‖ ≤ ‖ev (3 * nZ + 3) (product nZ) E‖
  rw [epsG, KK, div_mul_eq_mul_div, ← add_div, le_div_iff₀ l0]
  --> ⊢ ‖E - E1‖ * ell ≤ QN * (2 * PB * epsB + epsB ^ 2) + errQ + 2 * QN * PB ^ 2 * ‖f 0 * g' 0 + g 0 * f' 0‖
  linarith

end PT
end

/-! The matrix of a block of steps of the recursion, and its approximation by long numbers. -/
noncomputable section
namespace PT
open Complex Finset Numerics

variable {μ lam : ℕ → ℂ}

lemma green_zero {l k d e : ℕ} (h : 2 * k < 5 * d + 6 * e) : green l k d e = 0 := by rw [green, if_pos h]

lemma green_zero' {l k d e : ℕ} {p : Prop} [Decidable p] (h : ¬p → 2 * k < 5 * d + 6 * e) :
    (if p then 0 else green l k d e) = 0 := ite_eq_left_iff.2 fun hp => green_zero (h hp)

def tw (l k d e : ℕ) : ℝ := twice k (green l (k - 5) d e) (if d < 1 then 0 else green l (k - 5) (d - 1) e)
  (if d < 2 then 0 else green l (k - 5) (d - 2) e)

lemma tw_zero {l k d e : ℕ} (k5 : 5 ≤ k) (h : 2 * k < 5 * d + 6 * e) : tw l k d e = 0 := by
  rw [tw, green_zero', green_zero', green_zero]; simp [twice]; /-> ⊢ 2 * (k - 5) < 5 * d + 6 * e -/ all_goals omega

lemma green_eq (l k d e : ℕ) : green l k d e =
    (if k < 5 then if d = 0 ∧ e = 0 then if l = k then 1 else 0 else 0 else tw l k d e) +
    if k < 3 then 0 else k2 * green l (k - 1) d e + k1 * green l (k - 2) d e + (k0 + kn * (nb + k - 3)) * green l (k - 3) d e
      + kn * mm * (if d < 1 then 0 else green l (k - 3) (d - 1) e) + -s3 * (if e < 1 then 0 else green l (k - 3) d (e - 1)) := by
  by_cases h : 2 * k < 5 * d + 6 * e
  --> h : 2 * k < 5 * d + 6 * e
  · rw [green_zero h, ite_eq_iff.2 (if k5 : k < 5 then .inl ⟨k5, if_neg (by omega)⟩ else .inr ⟨k5, tw_zero (by omega) h⟩), zero_add]
    --> ⊢ 0 = if k < 3 then 0 else (k2 * green l (k - 1) d e + k1 * green l (k - 2) d e + (k0 + kn * (nb + ↑k - 3)) * green l (k - 3) d e + kn * ↑mm * if d < 1 then 0 else green l (k - 3) (d - 1) e) + -s3 * if e < 1 then 0 else green l (k - 3) d (e - 1)
    refine (ite_eq_left_iff.2 fun k3 => ?_).symm
    --> k3 : ¬k < 3
    --> ⊢ ((k2 * green l (k - 1) d e + k1 * green l (k - 2) d e + (k0 + kn * (nb + ↑k - 3)) * green l (k - 3) d e + kn * ↑mm * if d < 1 then 0 else green l (k - 3) (d - 1) e) + -s3 * if e < 1 then 0 else green l (k - 3) d (e - 1)) = 0
    rw [green_zero', green_zero', green_zero, green_zero, green_zero]; simp; /-> ⊢ 2 * (k - 3) < 5 * d + 6 * e -/ all_goals omega
  --> h : ¬2 * k < 5 * d + 6 * e
  · rw [green, if_neg h, neg_mul, ← sub_eq_add_neg]; rfl

def MM (j i l : ℕ) : ℂ := ev2 nD nE (blk i l) E1 ((j - j0 : ℝ))

lemma block_step (m5 : 5 ≤ mm) (mo : Mom μ lam) (j i : ℕ) (i5 : i < 5) :
    st μ lam ((j + 1) * mm) i = ∑ l ∈ range 5, MM j i l * st μ lam (j * mm) l := by
  have : ∀ l k, ∃ v, Rep E1 (j - j0 : ℝ) (green l k) v := fun l k =>
    ⟨_, rep_ev2 (N := k + 1) (K := k + 1) _ _ fun d e h => green_zero (by omega)⟩
  choose G R using this
  --> G : ℕ → ℕ → ℂ;  R : ∀ (l k : ℕ), Rep E1 (↑(↑j - ↑j0)) (green l k) (G l k)
  obtain ⟨n, hn⟩ : ∃ n, j * mm = n := ⟨_, rfl⟩
  have Rt : ∀ l (k : ℕ), Rep E1 (j - j0 : ℝ) (tw l k) (s5 * (n + k - 3) * (n + k - 4) * G l (k - 5)) := fun l k => by
    --> l k : ℕ  ⊢ Rep E1 (↑(↑j - ↑j0)) (tw l k) (↑s5 * (↑n + ↑k - 3) * (↑n + ↑k - 4) * G l (k - 5))
    have := (((R l (k - 5)).smul (s5 * (nb + k - 3) * (nb + k - 4))).add
      (((R l (k - 5)).mulY 1).smul (s5 * mm * (2 * (nb + k) - 7)))).add (((R l (k - 5)).mulY 2).smul (s5 * mm * mm))
    refine (congrArg _ ?_).mp this
    --> ⊢ ↑(s5 * (nb + ↑k - 3) * (nb + ↑k - 4)) * G l (k - 5) + ↑(s5 * ↑mm * (2 * (nb + ↑k) - 7)) * (G l (k - 5) * ↑(↑j - ↑j0) ^ 1) + ↑(s5 * ↑mm * ↑mm) * (G l (k - 5) * ↑(↑j - ↑j0) ^ 2) = ↑s5 * (↑n + ↑k - 3) * (↑n + ↑k - 4) * G l (k - 5)
    rw [← hn, nb]; push_cast; /-> ⊢ ↑s5 * (↑mm * ↑j0 + ↑k - 3) * (↑mm * ↑j0 + ↑k - 4) * G l (k - 5) + ↑s5 * ↑mm * (2 * (↑mm * ↑j0 + ↑k) - 7) * (G l (k - 5) * (↑j - ↑j0) ^ 1) + ↑s5 * ↑mm * ↑mm * (G l (k - 5) * (↑j - ↑j0) ^ 2) = ↑s5 * (↑j * ↑mm + ↑k - 3) * (↑j * ↑mm + ↑k - 4) * G l (k - 5) -/ ring
  have eG : ∀ l k, G l k = (if k < 5 then if l = k then 1 else 0 else s5 * (n + k - 3) * (n + k - 4) * G l (k - 5)) +
      if k < 3 then 0 else k2 * G l (k - 1) + k1 * G l (k - 2) + (k0 + kn * (n + k - 3) - s3 * E1) * G l (k - 3) := fun l k => by
    --> l k : ℕ
    --> ⊢ G l k = (if k < 5 then if l = k then 1 else 0 else ↑s5 * (↑n + ↑k - 3) * (↑n + ↑k - 4) * G l (k - 5)) + if k < 3 then 0 else ↑k2 * G l (k - 1) + ↑k1 * G l (k - 2) + (↑k0 + ↑kn * (↑n + ↑k - 3) - ↑s3 * E1) * G l (k - 3)
    have R0 := rep_ev2 (N := 1) (K := 1) (c := fun d e => if d = 0 ∧ e = 0 then if l = k then 1 else 0 else 0) E1 (j - j0 : ℝ)
      fun d e h => if_neg (by omega)
    --> R0 : Rep E1 (↑(↑j - ↑j0)) (fun d e => if d = 0 ∧ e = 0 then if l = k then 1 else 0 else 0) (ev2 1 1 (fun d e => if d = 0 ∧ e = 0 then if l = k then 1 else 0 else 0) E1 ↑(↑j - ↑j0))
    rw [(R l k).unique ((R0.ite (Rt l k) (k < 5)).add ((rep_zero _ _).ite ((((((R l (k - 1)).smul k2).add ((R l (k - 2)).smul k1)).add
      ((R l (k - 3)).smul (k0 + kn * (nb + k - 3)))).add (((R l (k - 3)).mulY 1).smul (kn * mm))).add
      ((R l (k - 3)).mulE.smul (-s3))) (k < 3))) (green_eq l k)]
    --> ⊢ ((if k < 5 then ev2 1 1 (fun d e => if d = 0 ∧ e = 0 then if l = k then 1 else 0 else 0) E1 ↑(↑j - ↑j0) else …) + if k < 3 then 0 else … + ↑(k0 + kn * (nb + ↑k - 3)) * G l (k - 3) + ↑(kn * ↑mm) * (G l (k - 3) * ↑(↑j - ↑j0) ^ 1) + ↑(-s3) * (G l (k - 3) * E1)) = (if k < 5 then if l = k then 1 else 0 else ↑s5 * (↑n + ↑k - 3) * (↑n + ↑k - 4) * G l (k - 5)) + if k < 3 then 0 else ↑k2 * G l (k - 1) + ↑k1 * G l (k - 2) + …
    congr 2
    --> ⊢ … = if l = k then 1 else 0
    · simp [ev2, ev, apply_ite ofReal]
    --> ⊢ ↑k2 * G l (k - 1) + ↑k1 * G l (k - 2) + ↑(k0 + kn * (nb + ↑k - 3)) * G l (k - 3) + ↑(kn * ↑mm) * (G l (k - 3) * ↑(↑j - ↑j0) ^ 1) + ↑(-s3) * (G l (k - 3) * E1) = ↑k2 * G l (k - 1) + ↑k1 * G l (k - 2) + (↑k0 + ↑kn * (↑n + ↑k - 3) - ↑s3 * E1) * G l (k - 3)
    · rw [← hn, nb]; push_cast; /-> ⊢ … + (↑k0 + ↑kn * (↑mm * ↑j0 + ↑k - 3)) * G l (k - 3) + ↑kn * ↑mm * (G l (k - 3) * (↑j - ↑j0) ^ 1) + -↑s3 * (G l (k - 3) * E1) = … + (↑k0 + ↑kn * (↑j * ↑mm + ↑k - 3) - ↑s3 * E1) * G l (k - 3) -/ ring
  have key : ∀ k, μ (n + k) = ∑ l ∈ range 5, G l k * st μ lam n l := fun k => by
    --> k : ℕ  ⊢ μ (n + k) = ∑ l ∈ range 5, G l k * st μ lam n l
    induction k using Nat.strong_induction_on with
    | _ k ih =>
      --> ih : ∀ m < k, μ (n + m) = ∑ l ∈ range 5, G l m * st μ lam n l
      simp only [eG _ k]
      --> ⊢ μ (n + k) = ∑ x ∈ range 5, ((if k < 5 then if x = k then 1 else 0 else ↑s5 * (↑n + ↑k - 3) * (↑n + ↑k - 4) * G x (k - 5)) + if k < 3 then 0 else ↑k2 * G x (k - 1) + ↑k1 * G x (k - 2) + (↑k0 + ↑kn * (↑n + ↑k - 3) - ↑s3 * E1) * G x (k - 3)) * st μ lam n x
      by_cases k3 : k < 3
      --> k3 : k < 3
      · simp [k3, show k < 5 by omega]; /-> ⊢ μ (n + k) = st μ lam n k -/ simp [st, k3]
      --> k3 : ¬k < 3
      obtain ⟨k, rfl⟩ : ∃ r, k = r + 3 := ⟨k - 3, by omega⟩
      --> ⊢ μ (n + (k + 3)) = ∑ x ∈ range 5, ((if k + 3 < 5 then if x = k + 3 then 1 else 0 else ↑s5 * (↑n + ↑(k + 3) - 3) * (↑n + ↑(k + 3) - 4) * G x (k + 3 - 5)) + if k + 3 < 3 then 0 else ↑k2 * G x (k + 3 - 1) + ↑k1 * G x (k + 3 - 2) + (↑k0 + ↑kn * (↑n + ↑(k + 3) - 3) - ↑s3 * E1) * G x (k + 3 - 3)) * st μ lam n x
      have src : lam (n + k) = ∑ l ∈ range 5, (if k + 3 < 5 then if l = k + 3 then 1 else 0 else
          s5 * (n + (k + 3 : ℕ) - 3) * (n + (k + 3 : ℕ) - 4) * G l (k + 3 - 5)) * st μ lam n l := by
        by_cases k5 : k + 3 < 5
        --> k5 : k + 3 < 5
        · simp [k5]; /-> ⊢ lam (n + k) = st μ lam n (k + 3) -/ simp [st, ← add_assoc]
        --> k5 : ¬k + 3 < 5
        obtain ⟨k, rfl⟩ : ∃ r, k = r + 2 := ⟨k - 2, by omega⟩
        --> ⊢ lam (n + (k + 2)) = ∑ l ∈ range 5, (if k + 2 + 3 < 5 then if l = k + 2 + 3 then 1 else 0 else ↑s5 * (↑n + ↑(k + 2 + 3) - 3) * (↑n + ↑(k + 2 + 3) - 4) * G l (k + 2 + 3 - 5)) * st μ lam n l
        rw [← add_assoc, mo.source, ih k (by omega), mul_sum]
        --> ⊢ ∑ i ∈ range 5, ↑s5 * (↑(n + k) + 2) * (↑(n + k) + 1) * (G i k * st μ lam n i) = …
        exact sum_congr rfl fun l _ => by rw [if_neg k5, show k + 2 + 3 - 5 = k by omega]; push_cast; /-> l : ℕ;  x✝ : l ∈ range 5  ⊢ ↑s5 * (↑n + ↑k + 2) * (↑n + ↑k + 1) * (G l k * st μ lam n l) = ↑s5 * (↑n + (↑k + 2 + 3) - 3) * (↑n + (↑k + 2 + 3) - 4) * G l k * st μ lam n l -/ ring
      rw [← add_assoc, mo.step, src, add_assoc n, add_assoc n, ih _ (by omega), ih _ (by omega), ih _ (by omega)]
      simp only [mul_sum, ← sum_add_distrib]
      --> ⊢ ∑ x ∈ range 5, (↑k2 * (G x (k + 2) * st μ lam n x) + ↑k1 * (G x (k + 1) * st μ lam n x) + (↑k0 + ↑kn * ↑(n + k) - ↑s3 * E1) * (G x k * st μ lam n x) + … * st μ lam n x) = ∑ x ∈ range 5, ((if k + 3 < 5 then if x = k + 3 then 1 else 0 else ↑s5 * (↑n + ↑(k + 3) - 3) * (↑n + ↑(k + 3) - 4) * G x (k + 3 - 5)) + …) * st μ lam n x
      exact sum_congr rfl fun l _ => by
        --> l : ℕ;  x✝ : l ∈ range 5
        --> ⊢ ↑k2 * (G l (k + 2) * st μ lam n l) + ↑k1 * (G l (k + 1) * st μ lam n l) + (↑k0 + ↑kn * ↑(n + k) - ↑s3 * E1) * (G l k * st μ lam n l) + (if k + 3 < 5 then if l = k + 3 then 1 else 0 else … * G l (k + 3 - 5)) * st μ lam n l = ((if k + 3 < 5 then if l = k + 3 then 1 else 0 else … * G l (k + 3 - 5)) + if k + 3 < 3 then 0 else ↑k2 * G l (k + 3 - 1) + ↑k1 * G l (k + 3 - 2) + … * G l (k + 3 - 3)) * st μ lam n l
        rw [if_neg k3, show k + 3 - 1 = k + 2 by omega, show k + 3 - 2 = k + 1 by omega, Nat.add_sub_cancel]
        --> ⊢ … = (… + (↑k2 * G l (k + 2) + ↑k1 * G l (k + 1) + … * G l k)) * st μ lam n l
        push_cast; /-> ⊢ … + (↑k0 + ↑kn * (↑n + ↑k) - ↑s3 * E1) * (G l k * st μ lam n l) + (if k + 3 < 5 then if l = k + 3 then 1 else 0 else ↑s5 * (↑n + (↑k + 3) - 3) * (↑n + (↑k + 3) - 4) * G l (k - 2)) * st μ lam n l = ((if k + 3 < 5 then if l = k + 3 then 1 else 0 else ↑s5 * (↑n + (↑k + 3) - 3) * (↑n + (↑k + 3) - 4) * G l (k - 2)) + (… + (↑k0 + ↑kn * (↑n + (↑k + 3) - 3) - ↑s3 * E1) * G l k)) * st μ lam n l -/ ring
  have RM : ∀ l, Rep E1 (j - j0 : ℝ) (blk i l) (MM j i l) := fun l => rep_ev2 _ _ fun d e h => by
    --> l d e : ℕ;  h : nD ≤ d ∨ nE ≤ e  ⊢ blk i l d e = 0
    have : 2 * (mm + i) < 5 * d + 6 * e := by unfold nD nE at h; /-> h : (2 * mm + 8) / 5 + 1 ≤ d ∨ (2 * mm + 8) / 6 + 1 ≤ e -/ omega
    show (if i < 3 then _ else tw l (mm + i) d e) = 0
    --> ⊢ (if i < 3 then green l (mm + i) d e else tw l (mm + i) d e) = 0
    rw [green_zero this, tw_zero (by omega) this, ite_self]
  simp only [fun l => (RM l).unique ((R l (mm + i)).ite (Rt l (mm + i)) (i < 3)) fun _ _ => rfl]
  --> ⊢ st μ lam ((j + 1) * mm) i = ∑ x ∈ range 5, (if i < 3 then G x (mm + i) else ↑s5 * (↑n + ↑(mm + i) - 3) * (↑n + ↑(mm + i) - 4) * G x (mm + i - 5)) * st μ lam (j * mm) x
  rw [Nat.succ_mul, hn, st, add_assoc]
  --> ⊢ (if i < 3 then μ (n + (mm + i)) else lam (n + (mm + i) - 3)) = ∑ x ∈ range 5, … * st μ lam n x
  split_ifs with i3
  --> i3 : i < 3  ⊢ μ (n + (mm + i)) = ∑ x ∈ range 5, G x (mm + i) * st μ lam n x
  · exact key _
  --> i3 : ¬i < 3  ⊢ lam (n + (mm + i) - 3) = ∑ x ∈ range 5, … * st μ lam n x
  obtain ⟨k, hk⟩ : ∃ k, mm + i = k + 5 := ⟨mm + i - 5, by omega⟩
  rw [hk, show n + (k + 5) - 3 = n + k + 2 by omega, mo.source, key, mul_sum, Nat.add_sub_cancel]
  --> ⊢ ∑ i ∈ range 5, ↑s5 * (↑(n + k) + 2) * (↑(n + k) + 1) * (G i k * st μ lam n i) = ∑ x ∈ range 5, ↑s5 * (↑n + ↑(k + 5) - 3) * (↑n + ↑(k + 5) - 4) * G x k * st μ lam n x
  exact sum_congr rfl fun l _ => by push_cast; /-> l : ℕ;  x✝ : l ∈ range 5  ⊢ ↑s5 * (↑n + ↑k + 2) * (↑n + ↑k + 1) * (G l k * st μ lam n l) = ↑s5 * (↑n + (↑k + 5) - 3) * (↑n + (↑k + 5) - 4) * G l k * st μ lam n l -/ ring

/-! Long numbers. -/

def tt : ℂ := ⟨tr, ti⟩

lemma tp_eq (n : ℕ) : tt ^ n = ⟨tp n 0, tp n 1⟩ := by
  induction n with
  --> ⊢ tt ^ 0 = { re := tp 0 0, im := tp 0 1 }
  | zero => rw [tp, tp.eq_1 0 1]; simp [Complex.ext_iff]
  --> ih : tt ^ n = { re := tp n 0, im := tp n 1 }
  --> ⊢ tt ^ (n + 1) = { re := tp (n + 1) 0, im := tp (n + 1) 1 }
  | succ n ih => rw [pow_succ, ih, tp.eq_1 (n + 1) 0, tp.eq_1 (n + 1) 1]; /-> ⊢ { re := tp n 0, im := tp n 1 } * tt = { re := if n + 1 = 0 then if 0 = 0 then 1 else 0 else if 0 = 0 then tp (n + 1 - 1) 0 * tr - tp (n + 1 - 1) 1 * ti else tp (n + 1 - 1) 0 * ti + tp (n + 1 - 1) 1 * tr, im := if n + 1 = 0 then if 1 = 0 then 1 else 0 else if 1 = 0 then tp (n + 1 - 1) 0 * tr - tp (n + 1 - 1) 1 * ti else tp (n + 1 - 1) 0 * ti + tp (n + 1 - 1) 1 * tr } -/ simp [Complex.ext_iff, tt]

lemma ev_tt (a : ℕ → ℝ) : ev nT a tt = ⟨∑ c ∈ range nT, a c * tp c 0, ∑ c ∈ range nT, a c * tp c 1⟩ := by
  simp [ev, tp_eq, Complex.ext_iff]

lemma norm_tt (H : Facts) : ‖tt‖ ≤ theta := (norm_le_abs_re_add_abs_im _).trans H.1.2.1
lemma tau_eq (H : Facts) : (tau : ℂ) = tt ^ per := by rw [tp_eq, H.1.1]; /-> ⊢ ↑tau = { re := tp per 0, im := 0 } -/ rfl

lemma ev_shift {a : ℕ → ℝ} {k : ℕ} (h : ∀ c < k, a c = 0) (K : ℕ) (z : ℂ) :
    ev (K + k) a z = z ^ k * ev K (fun c => a (c + k)) z := by
  rw [ev, add_comm, sum_range_add, sum_eq_zero fun c hc => by simp [h c (mem_range.1 hc)], zero_add, ev, mul_sum]
  --> ⊢ ∑ x ∈ range K, ↑(a (k + x)) * z ^ (k + x) = ∑ i ∈ range K, z ^ k * (↑(a (i + k)) * z ^ i)
  exact sum_congr rfl fun c _ => by rw [add_comm]; /-> c : ℕ;  x✝ : c ∈ range K  ⊢ ↑(a (c + k)) * z ^ (c + k) = z ^ k * (↑(a (c + k)) * z ^ c) -/ ring

lemma ev_carry (H : Facts) (a : ℕ → ℝ) (n : ℕ) :
    tau ^ n * ev nT (fun c => a (c + n * per) - cut (a (c + n * per)) n (c + n * per)) tt = ev nT (fun c => a c - cut (a c) n c) tt := by
  rw [tau_eq H, ← pow_mul', ← ev_shift (a := fun c => a c - cut (a c) n c) fun c hc => by simp [cut, hc]]
  --> ⊢ ev (nT + n * per) (fun c => a c - cut (a c) n c) tt = ev nT (fun c => a c - cut (a c) n c) tt
  exact Supp.ev (fun c hc => by simp [cut, hc]) (by omega)

lemma ev_mix (H : Facts) {z u v y : ℕ → ℝ} (hu : ∀ c, u c = cut (z c) 2 c) (hv : ∀ c, v c = cut (u c) 1 c)
    (hy : ∀ c < nT, y c = mix (v c) (u (c + per)) (v (c + per)) (z (c + 2 * per)) (u (c + 2 * per))) : ev nT y tt = ev nT z tt := by
  have h1 := ev_carry H z 2
  --> h1 : ↑tau ^ 2 * ev nT (fun c => z (c + 2 * per) - cut (z (c + 2 * per)) 2 (c + 2 * per)) tt = ev nT (fun c => z c - cut (z c) 2 c) tt
  have h2 := ev_carry H u 1
  --> h2 : ↑tau ^ 1 * ev nT (fun c => u (c + 1 * per) - cut (u (c + 1 * per)) 1 (c + 1 * per)) tt = ev nT (fun c => u c - cut (u c) 1 c) tt
  rw [ev_congr hy]
  --> ⊢ ev nT (fun k => mix (v k) (u (k + per)) (v (k + per)) (z (k + 2 * per)) (u (k + 2 * per))) tt = ev nT z tt
  simp only [← hu, ← hv, one_mul, mix, ev_add, ev_smul, ev_sub, ofReal_pow] at h1 h2 ⊢
  --> h1 : ↑tau ^ 2 * (ev nT (fun k => z (k + 2 * per)) tt - ev nT (fun k => u (k + 2 * per)) tt) = ev nT z tt - ev nT u tt
  --> h2 : ↑tau ^ 1 * (ev nT (fun k => u (k + per)) tt - ev nT (fun k => v (k + per)) tt) = ev nT u tt - ev nT v tt
  --> ⊢ ev nT v tt + ↑tau * (ev nT (fun k => u (k + per)) tt - ev nT (fun k => v (k + per)) tt) + ↑tau ^ 2 * (ev nT (fun k => z (k + 2 * per)) tt - ev nT (fun k => u (k + 2 * per)) tt) = ev nT z tt
  linear_combination h1 + h2

lemma pw_close (H : Facts) (T0 : 0 < nT) (e : ℕ) : ‖ev nT (pw (4 * e)) tt - E1 ^ e‖ ≤ pwerr e := by
  induction e with
  | zero =>
    --> ⊢ ‖ev nT (pw (4 * 0)) tt - E1 ^ 0‖ ≤ pwerr 0
    rw [ev_congr (b := fun c => if c = 0 then 1 else 0) fun c hc => by rw [pw, if_neg (by omega), if_pos rfl], pwerr]
    --> ⊢ ‖ev nT (fun c => if c = 0 then 1 else 0) tt - E1 ^ 0‖ ≤ if 0 = 0 then 0 else pwerr (0 - 1) * rho + (∑ c ∈ range nT, |pw (4 * (0 - 1)) c|) * Numerics.enorm * theta ^ nT
    simp [ev, apply_ite ofReal, T0]
  | succ e ih =>
    --> ih : ‖ev nT (pw (4 * e)) tt - E1 ^ e‖ ≤ pwerr e
    --> ⊢ ‖ev nT (pw (4 * (e + 1))) tt - E1 ^ (e + 1)‖ ≤ pwerr (e + 1)
    have z : ∀ n c, nT ≤ c → pw n c = 0 := fun n c hc => by rw [pw, if_pos hc]
    have h1 : ev nT (pw (4 * (e + 1))) tt = ev nT (pw (4 * e + 1)) tt := by
      refine ev_mix H (u := pw (4 * e + 2)) (v := pw (4 * e + 3)) (fun c => ?_) (fun c => ?_) fun c hc => ?_
      --> c : ℕ  ⊢ pw (4 * e + 2) c = cut (pw (4 * e + 1) c) 2 c
      · by_cases hc : nT ≤ c
        --> hc : nT ≤ c
        · simp [z, cut, hc]
        --> hc : ¬nT ≤ c
        · rw [pw, if_neg hc, if_neg (by omega), if_neg (by omega), if_pos (by omega)]; /-> ⊢ cut (pw (4 * e + 2 - 1) c) 2 c = cut (pw (4 * e + 1) c) 2 c -/ rfl
      --> c : ℕ  ⊢ pw (4 * e + 3) c = cut (pw (4 * e + 2) c) 1 c
      · by_cases hc : nT ≤ c
        --> hc : nT ≤ c
        · simp [z, cut, hc]
        --> hc : ¬nT ≤ c
        · rw [pw, if_neg hc, if_neg (by omega), if_neg (by omega), if_neg (by omega), if_pos (by omega)]; /-> ⊢ cut (pw (4 * e + 3 - 1) c) 1 c = cut (pw (4 * e + 2) c) 1 c -/ rfl
      --> c : ℕ;  hc : c < nT
      --> ⊢ pw (4 * (e + 1)) c = mix (pw (4 * e + 3) c) (pw (4 * e + 2) (c + per)) (pw (4 * e + 3) (c + per)) (pw (4 * e + 1) (c + 2 * per)) (pw (4 * e + 2) (c + 2 * per))
      · rw [pw, if_neg (by omega), if_neg (by omega), if_neg (by omega), if_neg (by omega), if_neg (by omega)]; /-> ⊢ mix (pw (4 * (e + 1) - 1) c) (pw (4 * (e + 1) - 2) (c + per)) (pw (4 * (e + 1) - 1) (c + per)) (pw (4 * (e + 1) - 3) (c + 2 * per)) (pw (4 * (e + 1) - 2) (c + 2 * per)) = … -/ rfl
    have h2 : ev nT (pw (4 * e + 1)) tt = ev nT (cnv (pw (4 * e)) ech) tt := ev_congr fun c hc => by
      --> c : ℕ;  hc : c < nT  ⊢ pw (4 * e + 1) c = cnv (pw (4 * e)) ech c
      rw [pw, if_neg (by omega), if_neg (by omega), if_pos (by omega)]; /-> ⊢ ∑ i ∈ range (c + 1), pw (4 * e + 1 - 1) i * ech (c - i) = cnv (pw (4 * e)) ech c -/ rfl
    have h3 := ev_trunc (a := pw (4 * e)) (b := ech) (le_refl nT) (norm_tt H) H.1.2.2.1
    --> h3 : ‖ev nT (cnv (pw (4 * e)) ech) tt - ev nT (pw (4 * e)) tt * ev nT ech tt‖ ≤ ((∑ i ∈ range nT, |pw (4 * e) i|) * ∑ i ∈ range nT, |ech i|) * theta ^ nT
    rw [show ev nT ech tt = E1 from ev_tt ech] at h3
    --> h3 : ‖ev nT (cnv (pw (4 * e)) ech) tt - ev nT (pw (4 * e)) tt * E1‖ ≤ …
    rw [h1, h2, pwerr, if_neg (by omega), Nat.add_sub_cancel]
    --> ⊢ ‖ev nT (cnv (pw (4 * e)) ech) tt - E1 ^ (e + 1)‖ ≤ pwerr e * rho + (∑ c ∈ range nT, |pw (4 * e) c|) * Numerics.enorm * theta ^ nT
    exact le_of_eq_of_le (congrArg _ (by ring)) (norm_add_le_of_le (norm_mul_le_of_le ih (show ‖E1‖ ≤ rho by linarith [norm_E1 H])) h3)

def full (j i l c : ℕ) : ℝ := ∑ d ∈ range nD, ((j : ℝ) - j0) ^ d * coef i l c d

lemma horner_eq (i l c : ℕ) (x : ℝ) (n d : ℕ) : horner i l c x d n = ∑ k ∈ range n, x ^ k * coef i l c (k + d) := by
  induction n generalizing d with
  --> ⊢ horner i l c x d 0 = ∑ k ∈ range 0, x ^ k * coef i l c (k + d)
  | zero => rw [horner]; /-> ⊢ (if 0 = 0 then 0 else coef i l c d + x * horner i l c x (d + 1) (0 - 1)) = … -/ simp
  | succ n ih =>
    --> ih : ∀ (d : ℕ), horner i l c x d n = ∑ k ∈ range n, x ^ k * coef i l c (k + d)
    --> ⊢ horner i l c x d (n + 1) = ∑ k ∈ range (n + 1), x ^ k * coef i l c (k + d)
    rw [horner, if_neg (by omega), Nat.add_sub_cancel, ih, sum_range_succ', mul_sum, add_comm]
    --> ⊢ ∑ i_1 ∈ range n, x * (x ^ i_1 * coef i l c (i_1 + (d + 1))) + coef i l c d = ∑ k ∈ range n, x ^ (k + 1) * coef i l c (k + 1 + d) + x ^ 0 * coef i l c (0 + d)
    congr 1
    --> ⊢ ∑ i_1 ∈ range n, x * (x ^ i_1 * coef i l c (i_1 + (d + 1))) = ∑ k ∈ range n, x ^ (k + 1) * coef i l c (k + 1 + d)
    · exact sum_congr rfl fun k _ => by ring_nf
    --> ⊢ coef i l c d = x ^ 0 * coef i l c (0 + d)
    · simp

lemma entry_eq {j c : ℕ} (i l : ℕ) (h : c < keep j) : entry j i l c = full j i l c := by
  rw [entry, if_pos h, horner_eq]; /-> ⊢ ∑ k ∈ range nD, (↑j - ↑j0) ^ k * coef i l c (k + 0) = full j i l c -/ rfl

lemma le_double {u b : ℕ → ℕ → ℝ} (u0 : ∀ i l, 0 ≤ u i l) (h : ∀ i l, u i l ≤ b i l) {i l : ℕ} (hi : i ∈ range 5) (hl : l ∈ range 5) :
    u i l ≤ ∑ i ∈ range 5, ∑ l ∈ range 5, b i l :=
  have b0 := fun i l => (u0 i l).trans (h i l)
  (h i l).trans ((single_le_sum (fun l _ => b0 i l) hl).trans (single_le_sum (fun i _ => sum_nonneg fun l _ => b0 i l) hi))

lemma product_close (H : Facts) {j i l : ℕ} (hj : j < nJ) (hi : i ∈ range 5) (hl : l ∈ range 5) {K : ℕ} (hK : K ≤ nT) (y : ℕ → ℝ) :
    ‖ev K (cnv (full j i l) y) tt - MM j i l * ev nT y tt‖ ≤ (merr + mnorm * theta ^ K) * ∑ c ∈ range nT, |y c| := by
  obtain ⟨⟨-, -, t1, -⟩, -, -, -, -, -, -, -, -, -, ⟨-, T0, xa, xb⟩, -⟩ := id H
  --> t1 : theta ≤ 1;  T0 : 0 < nT;  xa : ↑j0 ≤ xmax;  xb : ↑nJ ≤ ↑j0 + xmax
  have t0 := (norm_nonneg _).trans (norm_tt H)
  --> t0 : 0 ≤ theta
  have hx : |(j : ℝ) - j0| ≤ xmax := by
    have : (j : ℝ) < nJ := by norm_cast
    rw [abs_le]; /-> ⊢ -xmax ≤ ↑j - ↑j0 ∧ ↑j - ↑j0 ≤ xmax -/ constructor <;> linarith [j.cast_nonneg (α := ℝ)]
  have h1 : ‖ev nT (full j i l) tt - MM j i l‖ ≤ merr := by
    refine le_double (u := fun i l => ‖ev nT (full j i l) tt - MM j i l‖) (fun _ _ => norm_nonneg _) (fun i l => ?_) hi hl
    --> hi : i✝ ∈ range 5;  hl : l✝ ∈ range 5
    --> ⊢ ‖ev nT (full j i l) tt - MM j i l‖ ≤ ∑ d ∈ range nD, (∑ e ∈ range nE, |blk i l d e| * pwerr e) * xmax ^ d
    have e : ∀ d, ev nT (fun c => coef i l c d) tt = ev nT (fun c => raw i l c d) tt := fun d => by
      --> d : ℕ  ⊢ ev nT (fun c => coef i l c d) tt = ev nT (fun c => raw i l c d) tt
      have := ev_carry H (fun c => raw i l c d) 1
      --> this : ↑tau ^ 1 * ev nT (fun c => raw i l (c + 1 * per) d - cut (raw i l (c + 1 * per) d) 1 (c + 1 * per)) tt = ev nT (fun c => raw i l c d - cut (raw i l c d) 1 c) tt
      simp only [coef, carry, one_mul, ev_add, ev_smul, ev_sub] at this ⊢
      --> this : ↑tau ^ 1 * (ev nT (fun k => raw i l (k + per) d) tt - ev nT (fun k => cut (raw i l (k + per) d) 1 (k + per)) tt) = ev nT (fun k => raw i l k d) tt - ev nT (fun k => cut (raw i l k d) 1 k) tt
      --> ⊢ ev nT (fun k => raw i l k d) tt - (ev nT (fun k => raw i l k d) tt - ev nT (fun k => cut (raw i l k d) 1 k) tt) + ↑tau * (ev nT (fun k => raw i l (k + per) d) tt - ev nT (fun k => cut (raw i l (k + per) d) 1 (k + per)) tt) = ev nT (fun k => raw i l k d) tt
      linear_combination this
    unfold full
    --> ⊢ ‖ev nT (fun c => ∑ d ∈ range nD, (↑j - ↑j0) ^ d * coef i l c d) tt - MM j i l‖ ≤ …
    simp only [ev_sum, ev_smul, e, raw, MM, ev2, ← sum_sub_distrib]
    --> ⊢ ‖∑ x ∈ range nD, (↑((↑j - ↑j0) ^ x) * ∑ x_1 ∈ range nE, ↑(blk i l x x_1) * ev nT (pw (4 * x_1)) tt - ev nE (blk i l x) E1 * ↑(↑j - ↑j0) ^ x)‖ ≤ …
    refine norm_sum_le_of_le _ fun d _ => ?_
    --> d : ℕ;  x✝ : d ∈ range nD
    --> ⊢ ‖↑((↑j - ↑j0) ^ d) * ∑ x ∈ range nE, ↑(blk i l d x) * ev nT (pw (4 * x)) tt - ev nE (blk i l d) E1 * ↑(↑j - ↑j0) ^ d‖ ≤ …
    rw [ofReal_pow, mul_comm, ← sub_mul, ev, ← sum_sub_distrib]
    --> ⊢ ‖(∑ x ∈ range nE, (… - ↑(blk i l d x) * E1 ^ x)) * ↑(↑j - ↑j0) ^ d‖ ≤ …
    refine norm_mul_le_of_le (norm_sum_le_of_le _ fun e _ => ?_) (by rw [norm_pow, norm_real]; gcongr; /-> ⊢ ‖↑j - ↑j0‖ ≤ xmax -/ exact hx)
    --> e : ℕ;  x✝ : e ∈ range nE
    --> ⊢ ‖↑(blk i l d e) * ev nT (pw (4 * e)) tt - ↑(blk i l d e) * E1 ^ e‖ ≤ |blk i l d e| * pwerr e
    rw [← mul_sub]; /-> ⊢ ‖↑(blk i l d e) * (ev nT (pw (4 * e)) tt - E1 ^ e)‖ ≤ |blk i l d e| * pwerr e -/ exact norm_mul_le_of_le (norm_real _).le (pw_close H T0 e)
  have h2 : ∑ c ∈ range nT, |full j i l c| ≤ mnorm := by
    refine le_double (u := fun i l => ∑ c ∈ range nT, |full j i l c|) (fun _ _ => by positivity) (fun i l => ?_) hi hl
    --> hi : i✝ ∈ range 5;  hl : l✝ ∈ range 5;  h1 : ‖ev nT (full j i✝ l✝) tt - MM j i✝ l✝‖ ≤ merr
    --> ⊢ ∑ c ∈ range nT, |full j i l c| ≤ ∑ d ∈ range nD, (∑ c ∈ range nT, |coef i l c d|) * xmax ^ d
    simp only [sum_mul]; rw [sum_comm]
    --> ⊢ ∑ c ∈ range nT, |full j i l c| ≤ ∑ y ∈ range nT, ∑ x ∈ range nD, |coef i l y x| * xmax ^ x
    refine sum_le_sum fun c _ => (abs_sum_le_sum_abs _ _).trans (sum_le_sum fun d _ => ?_)
    --> c : ℕ;  x✝¹ : c ∈ range nT;  d : ℕ;  x✝ : d ∈ range nD
    --> ⊢ |(↑j - ↑j0) ^ d * coef i l c d| ≤ |coef i l c d| * xmax ^ d
    rw [mul_comm, abs_mul, abs_pow]; /-> ⊢ |coef i l c d| * |↑j - ↑j0| ^ d ≤ |coef i l c d| * xmax ^ d -/ gcongr
  have h3 := norm_add_le_of_le (ev_trunc (a := full j i l) (b := y) hK (norm_tt H) t1)
    (norm_mul_le_of_le h1 (ev_norm (K := nT) (a := y) ((norm_tt H).trans t1)))
  --> h3 : ‖ev K (cnv (full j i l) y) tt - ev nT (full j i l) tt * ev nT y tt + (ev nT (full j i l) tt - MM j i l) * ev nT y tt‖ ≤ ((∑ i_1 ∈ range nT, |full j i l i_1|) * ∑ i ∈ range nT, |y i|) * theta ^ K + merr * ∑ k ∈ range nT, |y k| * 1 ^ k
  simp only [one_pow, mul_one] at h3
  --> h3 : … ≤ … + merr * ∑ i ∈ range nT, |y i|
  refine le_of_eq_of_le (congrArg _ (by ring)) (h3.trans ?_)
  --> ⊢ ((∑ i_1 ∈ range nT, |full j i l i_1|) * ∑ i ∈ range nT, |y i|) * theta ^ K + merr * ∑ i ∈ range nT, |y i| ≤ …
  linarith [mul_le_mul_of_nonneg_right h2 (by positivity : 0 ≤ (∑ c ∈ range nT, |y c|) * theta ^ K)]

end PT
end

/-! One step of the dual recursion, with Toom's multiplication. -/
noncomputable section
namespace PT
open Complex Finset Numerics

variable {μ lam : ℕ → ℂ}

def atPoint (a : ℕ → ℝ) (g x : ℕ) : ℝ := ∑ c ∈ range qq, vand x c * a (g * qq + c)
def toom (a b : ℕ → ℝ) (r g : ℕ) : ℝ := ∑ x ∈ range nX, interp r x * ∑ u ∈ range (g + 1), atPoint a u x * atPoint b (g - u) x

lemma toom_eq (H : Facts) (a b : ℕ → ℝ) {r : ℕ} (hr : r < 2 * qq) (g : ℕ) : toom a b r g =
    (∑ u ∈ range (g + 1), ∑ c ∈ range qq, if c ≤ r ∧ r < c + qq then a (u * qq + c) * b (g * qq + r - (u * qq + c)) else 0) * den := by
  obtain ⟨-, -, -, -, -, -, -, -, -, -, -, ⟨-, -, W⟩, -⟩ := H
  --> W : ∀ c < 2 * qq, ∀ k < nX, ∑ x ∈ range nX, interp c x * vand x k = if k = c then den else 0
  simp only [toom, atPoint, sum_mul_sum]
  --> ⊢ ∑ x ∈ range nX, interp r x * ∑ u ∈ range (g + 1), ∑ i ∈ range qq, ∑ j ∈ range qq, vand x i * a (u * qq + i) * (vand x j * b ((g - u) * qq + j)) = …
  simp only [mul_sum, sum_mul]
  --> ⊢ ∑ x ∈ range nX, ∑ x_1 ∈ range (g + 1), ∑ x_2 ∈ range qq, ∑ i ∈ range qq, interp r x * (vand x x_2 * a (x_1 * qq + x_2) * (vand x i * b ((g - x_1) * qq + i))) = ∑ x ∈ range (g + 1), ∑ i ∈ range qq, (if i ≤ r ∧ r < i + qq then a (x * qq + i) * b (g * qq + r - (x * qq + i)) else 0) * den
  rw [sum_comm]; refine sum_congr rfl fun u hu => ?_
  --> u : ℕ;  hu : u ∈ range (g + 1)
  --> ⊢ ∑ x ∈ range nX, ∑ x_1 ∈ range qq, ∑ i ∈ range qq, interp r x * (vand x x_1 * a (u * qq + x_1) * (vand x i * b ((g - u) * qq + i))) = ∑ i ∈ range qq, (if i ≤ r ∧ r < i + qq then a (u * qq + i) * b (g * qq + r - (u * qq + i)) else 0) * den
  rw [sum_comm]; refine sum_congr rfl fun c hc => ?_
  --> c : ℕ;  hc : c ∈ range qq
  --> ⊢ ∑ x ∈ range nX, ∑ i ∈ range qq, interp r x * (vand x c * a (u * qq + c) * (vand x i * b ((g - u) * qq + i))) = (if c ≤ r ∧ r < c + qq then a (u * qq + c) * b (g * qq + r - (u * qq + c)) else 0) * den
  rw [mem_range] at hu hc
  --> hu : u < g + 1;  hc : c < qq
  rw [sum_comm, sum_congr rfl (g := fun d => (if c + d = r then den else 0) * (a (u * qq + c) * b ((g - u) * qq + d))) fun d hd => by
    --> d : ℕ;  hd : d ∈ range qq
    --> ⊢ ∑ x ∈ range nX, interp r x * (vand x c * a (u * qq + c) * (vand x d * b ((g - u) * qq + d))) = (if c + d = r then den else 0) * (a (u * qq + c) * b ((g - u) * qq + d))
    rw [mem_range] at hd
    --> hd : d < qq
    rw [← W r hr (c + d) (by unfold nX; omega), sum_mul]
    --> ⊢ … = ∑ i ∈ range nX, interp r i * vand i (c + d) * …
    exact sum_congr rfl fun x _ => by simp only [vand, pow_add]; /-> x : ℕ;  x✝ : x ∈ range nX  ⊢ interp r x * ((↑x + 1 - ↑qq) ^ c * a (u * qq + c) * ((↑x + 1 - ↑qq) ^ d * b ((g - u) * qq + d))) = interp r x * ((↑x + 1 - ↑qq) ^ c * (↑x + 1 - ↑qq) ^ d) * … -/ ring]
  --> ⊢ ∑ d ∈ range qq, (if c + d = r then den else 0) * (a (u * qq + c) * b ((g - u) * qq + d)) = …
  split_ifs with h
  --> h : c ≤ r ∧ r < c + qq
  --> ⊢ ∑ d ∈ range qq, (if c + d = r then den else 0) * (a (u * qq + c) * b ((g - u) * qq + d)) = a (u * qq + c) * b (g * qq + r - (u * qq + c)) * den
  · rw [sum_eq_single_of_mem (r - c) (by simp; omega) fun d _ _ => by rw [if_neg (by omega), zero_mul], if_pos (by omega), mul_comm]
    --> ⊢ a (u * qq + c) * b ((g - u) * qq + (r - c)) * den = a (u * qq + c) * b (g * qq + r - (u * qq + c)) * den
    congr 3
    --> ⊢ (g - u) * qq + (r - c) = g * qq + r - (u * qq + c)
    have := Nat.mul_le_mul_right qq (show u ≤ g by omega)
    --> this : u * qq ≤ g * qq
    rw [Nat.sub_mul]; /-> ⊢ g * qq - u * qq + (r - c) = g * qq + r - (u * qq + c) -/ omega
  --> h : ¬(c ≤ r ∧ r < c + qq)
  --> ⊢ ∑ d ∈ range qq, (if c + d = r then den else 0) * (a (u * qq + c) * b ((g - u) * qq + d)) = 0 * den
  · rw [zero_mul]
    --> ⊢ ∑ d ∈ range qq, (if c + d = r then den else 0) * (a (u * qq + c) * b ((g - u) * qq + d)) = 0
    exact sum_eq_zero fun d hd => by have := mem_range.1 hd; /-> d : ℕ;  hd : d ∈ range qq;  this : d < qq -/ rw [if_neg (by omega), zero_mul]

lemma toom_cnv (H : Facts) (a b : ℕ → ℝ) {r : ℕ} (hr : r < qq) (g : ℕ) :
    toom a b r g + (if g = 0 then 0 else toom a b (r + qq) (g - 1)) = cnv a b (g * qq + r) * den := by
  have e : (if g = 0 then 0 else toom a b (r + qq) (g - 1)) = (∑ u ∈ range g, ∑ c ∈ range qq,
      if c ≤ r + qq ∧ r + qq < c + qq then a (u * qq + c) * b (g * qq + r - (u * qq + c)) else 0) * den := by
    cases g with
    --> ⊢ (if 0 = 0 then 0 else toom a b (r + qq) (0 - 1)) = (∑ u ∈ range 0, ∑ c ∈ range qq, if c ≤ r + qq ∧ r + qq < c + qq then a (u * qq + c) * b (0 * qq + r - (u * qq + c)) else 0) * den
    | zero => simp
    --> ⊢ (if g + 1 = 0 then 0 else toom a b (r + qq) (g + 1 - 1)) = (∑ u ∈ range (g + 1), ∑ c ∈ range qq, if c ≤ r + qq ∧ r + qq < c + qq then a (u * qq + c) * b ((g + 1) * qq + r - (u * qq + c)) else 0) * den
    | succ g => rw [if_neg (by omega), toom_eq H a b (by omega), Nat.add_sub_cancel, show g * qq + (r + qq) = (g + 1) * qq + r by ring]
  rw [e, toom_eq H a b (by omega), ← add_mul, cnv, sum_cut (K := g * qq + r + 1) (L := (g + 1) * qq) _ (by linarith), sum_pairs,
    sum_range_succ, sum_range_succ, add_right_comm, ← sum_add_distrib]
  congr 2
  --> ⊢ ∑ x ∈ range g, ((∑ c ∈ range qq, if c ≤ r ∧ r < c + qq then a (x * qq + c) * b (g * qq + r - (x * qq + c)) else 0) + ∑ c ∈ range qq, if c ≤ r + qq ∧ r + qq < c + qq then a (x * qq + c) * b (g * qq + r - (x * qq + c)) else 0) = ∑ x ∈ range g, ∑ c ∈ range qq, if x * qq + c < g * qq + r + 1 then a (x * qq + c) * b (g * qq + r - (x * qq + c)) else 0
  · refine sum_congr rfl fun u hu => ?_
    --> u : ℕ;  hu : u ∈ range g
    --> ⊢ ((∑ c ∈ range qq, if c ≤ r ∧ r < c + qq then a (u * qq + c) * b (g * qq + r - (u * qq + c)) else 0) + ∑ c ∈ range qq, if c ≤ r + qq ∧ r + qq < c + qq then a (u * qq + c) * b (g * qq + r - (u * qq + c)) else 0) = ∑ c ∈ range qq, if u * qq + c < g * qq + r + 1 then a (u * qq + c) * b (g * qq + r - (u * qq + c)) else 0
    rw [← sum_add_distrib]
    --> ⊢ ∑ x ∈ range qq, ((if x ≤ r ∧ r < x + qq then a (u * qq + x) * b (g * qq + r - (u * qq + x)) else 0) + if x ≤ r + qq ∧ r + qq < x + qq then a (u * qq + x) * b (g * qq + r - (u * qq + x)) else 0) = …
    refine sum_congr rfl fun c hc => ?_
    --> c : ℕ;  hc : c ∈ range qq
    --> ⊢ ((if c ≤ r ∧ r < c + qq then … else 0) + if c ≤ r + qq ∧ r + qq < c + qq then a (u * qq + c) * b (g * qq + r - (u * qq + c)) else 0) = if u * qq + c < g * qq + r + 1 then a (u * qq + c) * b (g * qq + r - (u * qq + c)) else 0
    rw [mem_range] at hu hc
    --> hu : u < g;  hc : c < qq
    have : u * qq + qq ≤ g * qq := by nlinarith
    split_ifs <;> first | omega | simp
  --> ⊢ (∑ c ∈ range qq, if c ≤ r ∧ r < c + qq then a (g * qq + c) * b (g * qq + r - (g * qq + c)) else 0) = ∑ c ∈ range qq, if g * qq + c < g * qq + r + 1 then a (g * qq + c) * b (g * qq + r - (g * qq + c)) else 0
  · exact sum_congr rfl fun c _ => if_congr (by omega) rfl rfl

/-- The dual vector `y` nearly annihilates the moments at block `j`. -/
def Inv (μ lam : ℕ → ℂ) (j : ℕ) (y : ℕ → ℕ → ℝ) (r : ℝ) : Prop :=
  ‖∑ i ∈ range 5, ev nT (y i) tt * st μ lam (j * mm) i‖ ≤ r

lemma step (H : Facts) (mo : Mom μ lam) (j : ℕ) (hj : j + nU ≤ nJ) (Me : ℕ → ℕ → ℕ → ℕ → ℕ → ℝ)
    (hM : ∀ k i l g x, Me k i l g x = atPoint (entry (j + k) i l) g x) (k k1 : ℕ) (hk : k < nU ∧ k1 = k + 1)
    (y : ℕ → ℕ → ℝ) (r : ℝ) (a b : ℕ → ℕ → ℕ → ℝ) (z u v y' : ℕ → ℕ → ℝ) (r' : ℝ) (inv : Inv μ lam (j + k1) y r)
    (ha : a = fun i g x => ∑ c ∈ range qq, vand x c * y i (g * qq + c))
    (hb : b = fun l x g => ∑ n ∈ range ((g + 1) * 5), Me k (n % 5) l (n / 5) x * a (n % 5) (g - n / 5) x)
    (hz : z = fun l c => (∑ x ∈ range (points (j + k) c), back (j + k) c x (b l x (grp (j + k) c)) (b l x (grp (j + k) c - 1))) / den)
    (hu : u = fun l c => cut (z l c) 2 c) (hv : v = fun l c => cut (u l c) 1 c)
    (hy : y' = fun l c => mix (v l c) (u l (c + per)) (v l (c + per)) (z l (c + 2 * per)) (u l (c + 2 * per)))
    (hr : r' = err (j + k) r (∑ n ∈ range (nT * 5), |y (n % 5) (n / 5)|)) : Inv μ lam (j + k) y' r' := by
  obtain ⟨-, -, -, -, -, -, -, -, -, -, -, ⟨q0, d0, -⟩, len, -⟩ := id H
  --> q0 : 0 < qq;  d0 : 0 < den;  len : ∀ j < nJ, keep j + pad j ≤ nT
  have hJ : j + k < nJ := by omega
  replace hM := hM k
  --> hM : ∀ (i l g x : ℕ), Me k i l g x = atPoint (entry (j + k) i l) g x
  rw [hk.2, ← add_assoc] at inv
  --> inv : Inv μ lam (j + k + 1) y r
  generalize j + k = J at *
  --> J : ℕ;  inv : Inv μ lam (J + 1) y r
  --> hz : z = fun l c => (∑ x ∈ range (points J c), back J c x (b l x (grp J c)) (b l x (grp J c - 1))) / den
  --> hr : r' = err J r (∑ n ∈ range (nT * 5), |y (n % 5) (n / 5)|);  hJ : J < nJ
  --> hM : ∀ (i l g x : ℕ), Me k i l g x = atPoint (entry J i l) g x  ⊢ Inv μ lam J y' r'
  replace len := len J hJ
  --> len : keep J + pad J ≤ nT
  have eb : ∀ l r g, ∑ x ∈ range nX, interp r x * b l x g = ∑ i ∈ range 5, toom (entry J i l) (y i) r g := fun l r g => by
    --> inv : Inv μ lam (J + 1) y r✝;  hr : r' = err J r✝ (∑ n ∈ range (nT * 5), |y (n % 5) (n / 5)|)
    --> l r g : ℕ  ⊢ ∑ x ∈ range nX, interp r x * b l x g = ∑ i ∈ range 5, toom (entry J i l) (y i) r g
    unfold toom
    --> ⊢ … = ∑ i ∈ range 5, ∑ x ∈ range nX, interp r x * ∑ u ∈ range (g + 1), atPoint (entry J i l) u x * atPoint (y i) (g - u) x
    rw [sum_comm]
    --> ⊢ … = ∑ y_1 ∈ range nX, ∑ x ∈ range 5, interp r y_1 * ∑ u ∈ range (g + 1), atPoint (entry J x l) u y_1 * atPoint (y x) (g - u) y_1
    refine sum_congr rfl fun x _ => ?_
    --> x : ℕ;  x✝ : x ∈ range nX
    --> ⊢ interp r x * b l x g = ∑ x_1 ∈ range 5, interp r x * ∑ u ∈ range (g + 1), atPoint (entry J x_1 l) u x * atPoint (y x_1) (g - u) x
    rw [← mul_sum, ← sum_divmod (fun i u => atPoint (entry J i l) u x * atPoint (y i) (g - u) x)]
    --> ⊢ interp r x * b l x g = interp r x * ∑ n ∈ range ((g + 1) * 5), atPoint (entry J (n % 5) l) (n / 5) x * atPoint (y (n % 5)) (g - n / 5) x
    simp only [hb, hM, ha, atPoint]
  have ez : ∀ l, ∀ c < keep J, z l (c + pad J) = ∑ i ∈ range 5, cnv (full J i l) (y i) c := fun l c hc => by
    --> l c : ℕ;  hc : c < keep J  ⊢ z l (c + pad J) = ∑ i ∈ range 5, cnv (full J i l) (y i) c
    have : ∀ i, cnv (full J i l) (y i) c = cnv (entry J i l) (y i) (c / qq * qq + c % qq) := fun i => by
      --> i : ℕ  ⊢ cnv (full J i l) (y i) c = cnv (entry J i l) (y i) (c / qq * qq + c % qq)
      rw [Nat.div_add_mod']
      --> ⊢ cnv (full J i l) (y i) c = cnv (entry J i l) (y i) c
      exact sum_congr rfl fun n hn => by rw [entry_eq i l (by rw [mem_range] at hn; /-> n : ℕ;  hn : n < c + 1  ⊢ n < keep J -/ omega)]
    simp only [hz, this, back, grp, Nat.add_sub_cancel]
    --> ⊢ (∑ x ∈ range (points J (c + pad J)), (interp (c % qq) x * b l x (c / qq) + if c / qq = 0 then 0 else interp (c % qq + qq) x * b l x (c / qq - 1))) / den = ∑ x ∈ range 5, cnv (entry J x l) (y x) (c / qq * qq + c % qq)
    rw [points, if_pos (by omega), div_eq_iff d0.ne', sum_mul]
    --> ⊢ ∑ x ∈ range nX, … = ∑ i ∈ range 5, cnv (entry J i l) (y i) (c / qq * qq + c % qq) * den
    simp only [← toom_cnv H _ _ (Nat.mod_lt c q0), sum_add_distrib, sum_ite_irrel, eb, sum_const_zero]
  have z0 : ∀ l c, c < pad J ∨ keep J + pad J ≤ c → z l c = 0 := fun l c hc => by
    --> l c : ℕ;  hc : c < pad J ∨ keep J + pad J ≤ c  ⊢ z l c = 0
    simp only [hz]; rw [points, if_neg (by omega)]; /-> ⊢ (∑ x ∈ range 0, back J c x (b l x (grp J c)) (b l x (grp J c - 1))) / den = 0 -/ simp
  have ey : ∀ l, ev nT (y' l) tt = tt ^ pad J * ∑ i ∈ range 5, ev (keep J) (cnv (full J i l) (y i)) tt := fun l => by
    --> l : ℕ  ⊢ ev nT (y' l) tt = tt ^ pad J * ∑ i ∈ range 5, ev (keep J) (cnv (full J i l) (y i)) tt
    rw [ev_mix H (z := z l) (u := u l) (v := v l) (fun c => by rw [hu]) (fun c => by rw [hv]) (fun c _ => by rw [hy]),
      Supp.ev (fun c hc => z0 l c (.inr hc)) len, ev_shift fun c hc => z0 l c (.inl hc), ev_congr (ez l), ev_sum]
  have := norm_mul_le_of_le (show ‖tt ^ pad J‖ ≤ theta ^ pad J by rw [norm_pow]; gcongr; /-> ⊢ ‖tt‖ ≤ theta -/ exact norm_tt H)
    (norm_add_le_of_le inv (norm_sum_le_of_le (range 5) fun l hl => norm_mul_le_of_le (mo.bound J hJ.le l (mem_range.1 hl))
      (norm_sum_le_of_le (range 5) fun i hi => product_close H hJ hi hl (K := keep J) (by omega) (y i))))
  --> this : ‖tt ^ pad J * (∑ i ∈ range 5, ev nT (y i) tt * st μ lam ((J + 1) * mm) i + ∑ b ∈ range 5, st μ lam (J * mm) b * ∑ b_1 ∈ range 5, (ev (keep J) (cnv (full J b_1 b) (y b_1)) tt - MM J b_1 b * ev nT (y b_1) tt))‖ ≤ theta ^ pad J * (r + ∑ b ∈ range 5, sb J * ∑ b ∈ range 5, (merr + mnorm * theta ^ keep J) * ∑ c ∈ range nT, |y b c|)
  refine le_of_eq_of_le (congrArg _ ?_) (this.trans (le_of_eq ?_))
  --> ⊢ ∑ i ∈ range 5, ev nT (y' i) tt * st μ lam (J * mm) i = tt ^ pad J * (∑ i ∈ range 5, ev nT (y i) tt * st μ lam ((J + 1) * mm) i + ∑ b ∈ range 5, st μ lam (J * mm) b * ∑ b_1 ∈ range 5, (ev (keep J) (cnv (full J b_1 b) (y b_1)) tt - MM J b_1 b * ev nT (y b_1) tt))
  · obtain ⟨-, -, -, -, -, -, -, -, -, -, ⟨m5, -⟩, -⟩ := H
    --> m5 : 5 ≤ mm
    simp (disch := omega) only [ey, sum_range_succ, sum_range_zero, block_step m5 mo J]
    ring
  --> ⊢ theta ^ pad J * (r + ∑ b ∈ range 5, sb J * ∑ b ∈ range 5, (merr + mnorm * theta ^ keep J) * ∑ c ∈ range nT, |y b c|) = r'
  · rw [hr, err, sum_divmod fun i c => |y i c|]
    --> ⊢ … = theta ^ pad J * (r + 5 * sb J * (merr + mnorm * theta ^ keep J) * ∑ c ∈ range 5, ∑ u ∈ range nT, |y c u|)
    simp only [sum_range_succ, sum_range_zero]
    ring

lemma gap (mo : Mom μ lam) {j : ℕ} (hj : j ≤ nJ) (y : ℕ → ℕ → ℝ) :
    Inv μ lam j y ((∑ n ∈ range 10, |∑ c ∈ range nT, y (n / 2) c * tp c (n % 2)|) * sb j) := by
  rw [Inv, show 10 = 5 * 2 from rfl, sum_divmod fun r i => |∑ c ∈ range nT, y i c * tp c r|, sum_comm, sum_mul]
  --> ⊢ ‖∑ i ∈ range 5, ev nT (y i) tt * st μ lam (j * mm) i‖ ≤ ∑ i ∈ range 5, (∑ x ∈ range 2, |∑ c ∈ range nT, y i c * tp c x|) * sb j
  refine norm_sum_le_of_le _ fun i hi => norm_mul_le_of_le ((norm_le_abs_re_add_abs_im _).trans ?_) (mo.bound j hj i (mem_range.1 hi))
  --> i : ℕ;  hi : i ∈ range 5
  --> ⊢ |(ev nT (y i) tt).re| + |(ev nT (y i) tt).im| ≤ ∑ x ∈ range 2, |∑ c ∈ range nT, y i c * tp c x|
  simp [ev_tt, sum_range_succ]

lemma finish (mo : Mom μ lam) (s j : ℕ) (hj : j + nU ≤ nJ) (y : ℕ → ℕ → ℝ) (r : ℝ) (inv : Inv μ lam (j + 0) y r) :
    Inv μ lam j (ck s) (r + (∑ n ∈ range 10, |∑ c ∈ range nT, (ck s (n / 2) c - y (n / 2) c) * tp c (n % 2)|) * sb j) := by
  refine le_of_eq_of_le (congrArg _ ?_) (norm_add_le_of_le inv (gap mo (j := j) (by omega) fun i c => ck s i c - y i c))
  --> ⊢ ∑ i ∈ range 5, ev nT (ck s i) tt * st μ lam (j * mm) i = ∑ i ∈ range 5, ev nT (y i) tt * st μ lam ((j + 0) * mm) i + ∑ i ∈ range 5, ev nT ((fun i c => ck s i c - y i c) i) tt * st μ lam (j * mm) i
  simp [ev_sub, sub_mul]

end PT
end

/-! A whole segment, from one checkpoint to the next. -/
namespace PT
open Numerics

lemma segment_inv {μ lam : ℕ → ℂ} (H : Facts) (mo : Mom μ lam) (s j : ℕ) (hj : j + nU ≤ nJ)
    (inv : Inv μ lam (j + nU) (ck (s + 1)) (budget (s + 1))) : Inv μ lam j (ck s) (Numerics.segment s j) := by
  delta Numerics.segment
  extract_lets -merge -underBinder M Me y105 r105 a104 b104 z104 u104 v104 y104 r104 a103 b103 z103 u103 v103 y103 r103 a102 b102 z102 u102 v102 y102 r102 a101 b101 z101 u101 v101 y101 r101 a100 b100 z100 u100 v100 y100 r100 a99 b99 z99 u99 v99 y99 r99 a98 b98 z98 u98 v98 y98 r98 a97 b97 z97 u97 v97 y97 r97 a96 b96 z96 u96 v96 y96 r96 a95 b95 z95 u95 v95 y95 r95 a94 b94 z94 u94 v94 y94 r94 a93 b93 z93 u93 v93 y93 r93 a92 b92 z92 u92 v92 y92 r92 a91 b91 z91 u91 v91 y91 r91 a90 b90 z90 u90 v90 y90 r90 a89 b89 z89 u89 v89 y89 r89 a88 b88 z88 u88 v88 y88 r88 a87 b87 z87 u87 v87 y87 r87 a86 b86 z86 u86 v86 y86 r86 a85 b85 z85 u85 v85 y85 r85 a84 b84 z84 u84 v84 y84 r84 a83 b83 z83 u83 v83 y83 r83 a82 b82 z82 u82 v82 y82 r82 a81 b81 z81 u81 v81 y81 r81 a80 b80 z80 u80 v80 y80 r80 a79 b79 z79 u79 v79 y79 r79 a78 b78 z78 u78 v78 y78 r78 a77 b77 z77 u77 v77 y77 r77 a76 b76 z76 u76 v76 y76 r76 a75 b75 z75 u75 v75 y75 r75 a74 b74 z74 u74 v74 y74 r74 a73 b73 z73 u73 v73 y73 r73 a72 b72 z72 u72 v72 y72 r72 a71 b71 z71 u71 v71 y71 r71 a70 b70 z70 u70 v70 y70 r70 a69 b69 z69 u69 v69 y69 r69 a68 b68 z68 u68 v68 y68 r68 a67 b67 z67 u67 v67 y67 r67 a66 b66 z66 u66 v66 y66 r66 a65 b65 z65 u65 v65 y65 r65 a64 b64 z64 u64 v64 y64 r64 a63 b63 z63 u63 v63 y63 r63 a62 b62 z62 u62 v62 y62 r62 a61 b61 z61 u61 v61 y61 r61 a60 b60 z60 u60 v60 y60 r60 a59 b59 z59 u59 v59 y59 r59 a58 b58 z58 u58 v58 y58 r58 a57 b57 z57 u57 v57 y57 r57 a56 b56 z56 u56 v56 y56 r56 a55 b55 z55 u55 v55 y55 r55 a54 b54 z54 u54 v54 y54 r54 a53 b53 z53 u53 v53 y53 r53 a52 b52 z52 u52 v52 y52 r52 a51 b51 z51 u51 v51 y51 r51 a50 b50 z50 u50 v50 y50 r50 a49 b49 z49 u49 v49 y49 r49 a48 b48 z48 u48 v48 y48 r48 a47 b47 z47 u47 v47 y47 r47 a46 b46 z46 u46 v46 y46 r46 a45 b45 z45 u45 v45 y45 r45 a44 b44 z44 u44 v44 y44 r44 a43 b43 z43 u43 v43 y43 r43 a42 b42 z42 u42 v42 y42 r42 a41 b41 z41 u41 v41 y41 r41 a40 b40 z40 u40 v40 y40 r40 a39 b39 z39 u39 v39 y39 r39 a38 b38 z38 u38 v38 y38 r38 a37 b37 z37 u37 v37 y37 r37 a36 b36 z36 u36 v36 y36 r36 a35 b35 z35 u35 v35 y35 r35 a34 b34 z34 u34 v34 y34 r34 a33 b33 z33 u33 v33 y33 r33 a32 b32 z32 u32 v32 y32 r32 a31 b31 z31 u31 v31 y31 r31 a30 b30 z30 u30 v30 y30 r30 a29 b29 z29 u29 v29 y29 r29 a28 b28 z28 u28 v28 y28 r28 a27 b27 z27 u27 v27 y27 r27 a26 b26 z26 u26 v26 y26 r26 a25 b25 z25 u25 v25 y25 r25 a24 b24 z24 u24 v24 y24 r24 a23 b23 z23 u23 v23 y23 r23 a22 b22 z22 u22 v22 y22 r22 a21 b21 z21 u21 v21 y21 r21 a20 b20 z20 u20 v20 y20 r20 a19 b19 z19 u19 v19 y19 r19 a18 b18 z18 u18 v18 y18 r18 a17 b17 z17 u17 v17 y17 r17 a16 b16 z16 u16 v16 y16 r16 a15 b15 z15 u15 v15 y15 r15 a14 b14 z14 u14 v14 y14 r14 a13 b13 z13 u13 v13 y13 r13 a12 b12 z12 u12 v12 y12 r12 a11 b11 z11 u11 v11 y11 r11 a10 b10 z10 u10 v10 y10 r10 a9 b9 z9 u9 v9 y9 r9 a8 b8 z8 u8 v8 y8 r8 a7 b7 z7 u7 v7 y7 r7 a6 b6 z6 u6 v6 y6 r6 a5 b5 z5 u5 v5 y5 r5 a4 b4 z4 u4 v4 y4 r4 a3 b3 z3 u3 v3 y3 r3 a2 b2 z2 u2 v2 y2 r2 a1 b1 z1 u1 v1 y1 r1 a0 b0 z0 u0 v0 y0 r0
  have hM : ∀ k i l g x, Me k i l g x = atPoint (entry (j + k) i l) g x := fun _ _ _ _ _ => rfl
  have I105 : Inv μ lam (j + 105) y105 r105 := inv
  have I104 := step H mo j hj Me hM 104 105 (by decide) y105 r105 a104 b104 z104 u104 v104 y104 r104 I105 rfl rfl rfl rfl rfl rfl rfl
  have I103 := step H mo j hj Me hM 103 104 (by decide) y104 r104 a103 b103 z103 u103 v103 y103 r103 I104 rfl rfl rfl rfl rfl rfl rfl
  have I102 := step H mo j hj Me hM 102 103 (by decide) y103 r103 a102 b102 z102 u102 v102 y102 r102 I103 rfl rfl rfl rfl rfl rfl rfl
  have I101 := step H mo j hj Me hM 101 102 (by decide) y102 r102 a101 b101 z101 u101 v101 y101 r101 I102 rfl rfl rfl rfl rfl rfl rfl
  have I100 := step H mo j hj Me hM 100 101 (by decide) y101 r101 a100 b100 z100 u100 v100 y100 r100 I101 rfl rfl rfl rfl rfl rfl rfl
  have I99 := step H mo j hj Me hM 99 100 (by decide) y100 r100 a99 b99 z99 u99 v99 y99 r99 I100 rfl rfl rfl rfl rfl rfl rfl
  … (98 more lines like those above)
  have I0 := step H mo j hj Me hM 0 1 (by decide) y1 r1 a0 b0 z0 u0 v0 y0 r0 I1 rfl rfl rfl rfl rfl rfl rfl
  exact finish mo s j hj y0 r0 I0

end PT

/-! The lowest eigenvalue is within `2 ^ -dbits` of `E1`. -/
noncomputable section
namespace PT
open Complex Finset Metric Numerics

lemma relation {μ lam : ℕ → ℂ} (H : Facts) (mo : Mom μ lam) :
    ‖lam 0 + ev nT (ck 0 4) tt / ev nT (ck 0 3) tt * lam 1‖ ≤ budget 0 := by
  obtain ⟨-, -, -, -, -, -, -, -, -, -, -, -, -, top, ⟨zero, one⟩, -, ⟨seg, S49⟩, -⟩ := id H
  --> top : (∑ n ∈ range 10, |∑ c ∈ range nT, ck nS (n / 2) c * tp c (n % 2)|) * sb nJ ≤ budget nS
  --> zero : ∀ i < 3, ∀ c < nT, ck 0 i c = 0;  one : 1 ≤ ∑ c ∈ range nT, ck 0 3 c * tp c 0
  --> seg : ∀ a < 7, ∀ b < 7, nS ≤ 7 * a + b ∨ Numerics.segment (7 * a + b) ((7 * a + b) * nU) ≤ budget (7 * a + b)
  --> S49 : nS ≤ 49
  have all : ∀ k s, s + k = nS → Inv μ lam (s * nU) (ck s) (budget s) := fun k => by
    --> k : ℕ  ⊢ ∀ (s : ℕ), s + k = nS → Inv μ lam (s * nU) (ck s) (budget s)
    induction k with
    --> ⊢ ∀ (s : ℕ), s + 0 = nS → Inv μ lam (s * nU) (ck s) (budget s)
    | zero => rintro s (rfl : s = nS); /-> ⊢ Inv μ lam (nS * nU) (ck nS) (budget nS) -/ exact le_trans (gap mo le_rfl (ck nS)) top
    | succ k ih =>
      --> ih : ∀ (s : ℕ), s + k = nS → Inv μ lam (s * nU) (ck s) (budget s)
      --> ⊢ ∀ (s : ℕ), s + (k + 1) = nS → Inv μ lam (s * nU) (ck s) (budget s)
      intro s e
      --> s : ℕ;  e : s + (k + 1) = nS
      have h1 := seg (s / 7) (by omega) (s % 7) (by omega)
      --> h1 : nS ≤ 7 * (s / 7) + s % 7 ∨ Numerics.segment (7 * (s / 7) + s % 7) ((7 * (s / 7) + s % 7) * nU) ≤ budget (7 * (s / 7) + s % 7)
      rw [Nat.div_add_mod] at h1
      --> h1 : nS ≤ s ∨ Numerics.segment s (s * nU) ≤ budget s
      refine le_trans (segment_inv H mo s (s * nU) ?_ ?_) (h1.resolve_left (by omega)) <;> rw [← Nat.succ_mul]
      --> ⊢ s.succ * nU ≤ nJ
      exacts [Nat.mul_le_mul_right _ (by omega), ih _ (by omega)]
  have h0 := all nS 0 (by omega)
  --> h0 : Inv μ lam (0 * nU) (ck 0) (budget 0)
  have z : ∀ i < 3, ev nT (ck 0 i) tt = 0 := fun i hi => by rw [ev_congr (zero i hi)]; /-> i : ℕ;  hi : i < 3  ⊢ ev nT (fun k => 0) tt = 0 -/ simp [ev]
  have o : 1 ≤ ‖ev nT (ck 0 3) tt‖ := le_trans (by rwa [ev_tt]) (re_le_norm _)
  have ne := norm_pos_iff.1 (zero_lt_one.trans_le o)
  --> ne : ev nT (ck 0 3) tt ≠ 0
  simp [Inv, sum_range_succ, z, st] at h0
  --> h0 : ‖ev nT (ck 0 3) tt * lam 0 + ev nT (ck 0 4) tt * lam 1‖ ≤ budget 0
  refine (le_mul_of_one_le_left (norm_nonneg _) o).trans (le_of_eq_of_le ?_ h0)
  --> ⊢ ‖ev nT (ck 0 3) tt‖ * … = ‖ev nT (ck 0 3) tt * lam 0 + ev nT (ck 0 4) tt * lam 1‖
  rw [← norm_mul]; congr 1; /-> ⊢ ev nT (ck 0 3) tt * (lam 0 + …) = … -/ field_simp

lemma half_relation {s : ℝ} {f g : ℂ → ℂ} (H : Facts) (s1 : |s| = 1) (S : Sol s E1 f g) (d : Dec f g) (n : nm (f 0) (g 0) ≤ 2) :
    ‖f (-(s * I * gam))‖ ≤ 2 * G0 ∧
    ‖g (-(s * I * gam)) - ev nT (ck 0 4) tt / ev nT (ck 0 3) tt * sg * (s * I) * f (-(s * I * gam))‖ ≤ 2 * budget 0 := by
  have n' : nm (2⁻¹ * f 0) (2⁻¹ * g 0) ≤ 1 := by rw [nm_mul]; norm_num; /-> ⊢ 1 / 2 * nm (f 0) (g 0) ≤ 1 -/ linarith
  have h1 := (nm_left _ _).trans (line_bound H s1 (S.smul 2⁻¹) (d.smul 2⁻¹) n').1
  --> h1 : ‖2⁻¹ * f (-(↑s * I * ↑gam))‖ ≤ G0
  obtain ⟨μ, lam, mo, l0, l1⟩ := moments H s1 (S.smul 2⁻¹) (d.smul 2⁻¹) n'
  --> μ lam : ℕ → ℂ;  mo : Mom μ lam;  l0 : lam 0 = ↑sg ^ 3 * (2⁻¹ * g (-(↑s * I * ↑gam)))
  --> l1 : lam 1 = -(↑sg ^ 4 * (↑s * I) * (2⁻¹ * f (-(↑s * I * ↑gam))))
  have sg1 := H.1.2.2.2
  --> sg1 : 1 ≤ sg
  constructor
  --> ⊢ ‖f (-(↑s * I * ↑gam))‖ ≤ 2 * G0
  · exact le_of_eq_of_le (congrArg _ (by ring)) (norm_mul_le_of_le Complex.norm_two.le h1)
  --> ⊢ ‖g (-(↑s * I * ↑gam)) - ev nT (ck 0 4) tt / ev nT (ck 0 3) tt * ↑sg * (↑s * I) * f (-(↑s * I * ↑gam))‖ ≤ 2 * budget 0
  · have o : 1 ≤ ‖(sg : ℂ) ^ 3‖ := by rw [norm_pow, norm_real]; /-> ⊢ 1 ≤ ‖sg‖ ^ 3 -/ exact one_le_pow₀ (sg1.trans (le_abs_self _))
    refine (le_mul_of_one_le_left (norm_nonneg _) o).trans (le_of_eq_of_le ?_ (norm_mul_le_of_le Complex.norm_two.le (relation H mo)))
    --> ⊢ ‖↑sg ^ 3‖ * … = ‖2 * (lam 0 + ev nT (ck 0 4) tt / ev nT (ck 0 3) tt * lam 1)‖
    rw [← norm_mul, l0, l1]; congr 1; /-> ⊢ ↑sg ^ 3 * (g (-(↑s * I * ↑gam)) - …) = 2 * (↑sg ^ 3 * (2⁻¹ * g (-(↑s * I * ↑gam))) + … * -(↑sg ^ 4 * (↑s * I) * (2⁻¹ * f (-(↑s * I * ↑gam))))) -/ ring

theorem enclosure (H : Facts) :
    (∀ E, IsEigenvalue E → Er - 1 / 2 ^ dbits ≤ E.re) ∧ ∃ E, IsEigenvalue E ∧ E.re ≤ Er + 1 / 2 ^ dbits := by
  obtain ⟨-, -, -, ⟨-, i0, -⟩, -, -, ⟨K0, r0, rR, R1, eG⟩, -, -, -, -, -, -, -, -, ⟨hη, hδ⟩, -⟩ := id H
  --> i0 : 0 ≤ Ei;  K0 : 0 < KK;  r0 : 0 < rr;  rR : rr < RR;  R1 : RR ≤ 1;  eG : epsG ≤ rr / 2
  --> hη : 3 * Numerics.eta ≤ slope0 * rr;  hδ : Numerics.eta / slope0 ≤ 1 / 2 ^ dbits
  generalize (1 / 2 ^ dbits : ℝ) = δ at *
  --> δ : ℝ;  hδ : Numerics.eta / slope0 ≤ δ
  --> ⊢ (∀ (E : ℂ), IsEigenvalue E → Er - δ ≤ E.re) ∧ ∃ E, IsEigenvalue E ∧ E.re ≤ Er + δ
  have m1 : |(-1 : ℝ)| = 1 := by simp
  have R0 := r0.trans rR
  --> R0 : 0 < RR
  have hb : ∀ E ∈ ball E1 RR, ‖E‖ ≤ rho := fun E hE => by linarith [norm_lt_of_mem_ball hE, norm_E1 H]
  have mem : ∀ E, ‖E - E1‖ ≤ rr → E ∈ ball E1 RR := fun E hE => mem_ball_iff_norm.2 (hE.trans_lt rR)
  obtain ⟨f, g, P, df, dg⟩ := family H abs_one R0 hb
  --> f g : ℂ → ℂ → ℂ
  --> P : ∀ E ∈ ball E1 RR, Sol 1 E (f E) (g E) ∧ Dec (f E) (g E) ∧ 1 / 2 ≤ nm (f E 0) (g E 0) ∧ nm (f E 0) (g E 0) ≤ 2
  --> df : DifferentiableOn ℂ (fun x => f x 0) (ball E1 RR)
  --> dg : DifferentiableOn ℂ (fun x => g x 0) (ball E1 RR)
  obtain ⟨f', g', P', df', dg'⟩ := family H m1 R0 hb
  --> f' g' : ℂ → ℂ → ℂ
  --> P' : ∀ E ∈ ball E1 RR, Sol (-1) E (f' E) (g' E) ∧ Dec (f' E) (g' E) ∧ 1 / 2 ≤ nm (f' E 0) (g' E 0) ∧ nm (f' E 0) (g' E 0) ≤ 2
  --> df' : DifferentiableOn ℂ (fun x => f' x 0) (ball E1 RR)
  --> dg' : DifferentiableOn ℂ (fun x => g' x 0) (ball E1 RR)
  choose S d lo hi using P
  --> S : ∀ E ∈ ball E1 RR, Sol 1 E (f E) (g E);  d : ∀ E ∈ ball E1 RR, Dec (f E) (g E)
  --> lo : ∀ E ∈ ball E1 RR, 1 / 2 ≤ nm (f E 0) (g E 0);  hi : ∀ E ∈ ball E1 RR, nm (f E 0) (g E 0) ≤ 2
  choose S' d' lo' hi' using P'
  --> S' : ∀ E ∈ ball E1 RR, Sol (-1) E (f' E) (g' E);  d' : ∀ E ∈ ball E1 RR, Dec (f' E) (g' E)
  --> lo' : ∀ E ∈ ball E1 RR, 1 / 2 ≤ nm (f' E 0) (g' E 0)
  --> hi' : ∀ E ∈ ball E1 RR, nm (f' E 0) (g' E 0) ≤ 2
  have e2 : ‖E1 - rr - E1‖ = rr := by simpa using r0.le
  obtain ⟨near, E, hE, F0⟩ := newton (F := fun E => f E 0 * g' E 0 + g E 0 * f' E 0) (η := Numerics.eta) (c := slope0)
    ((df.mul dg').add (dg.mul df'))
    (fun E hE => (norm_add_le_of_le (norm_mul_le_of_le ((nm_left _ _).trans (hi E hE)) ((nm_right _ _).trans (hi' E hE)))
      (norm_mul_le_of_le ((nm_right _ _).trans (hi E hE)) ((nm_left _ _).trans (hi' E hE)))).trans (by norm_num))
    (by unfold slope0; positivity) r0 rR rfl (by
      --> ⊢ ‖f E1 0 * g' E1 0 + g E1 0 * f' E1 0‖ ≤ Numerics.eta
      have m := mem_ball_self (x := E1) R0
      --> m : E1 ∈ ball E1 RR
      obtain ⟨a1, a2⟩ := half_relation H abs_one (S _ m) (d _ m) (hi _ m)
      --> a1 : ‖f E1 (-(↑1 * I * ↑gam))‖ ≤ 2 * G0
      --> a2 : ‖g E1 (-(↑1 * I * ↑gam)) - ev nT (ck 0 4) tt / ev nT (ck 0 3) tt * ↑sg * (↑1 * I) * f E1 (-(↑1 * I * ↑gam))‖ ≤ 2 * budget 0
      obtain ⟨a3, a4⟩ := half_relation H m1 (S' _ m) (d' _ m) (hi' _ m)
      --> a3 : ‖f' E1 (-(↑(-1) * I * ↑gam))‖ ≤ 2 * G0
      --> a4 : ‖g' E1 (-(↑(-1) * I * ↑gam)) - ev nT (ck 0 4) tt / ev nT (ck 0 3) tt * ↑sg * (↑(-1) * I) * f' E1 (-(↑(-1) * I * ↑gam))‖ ≤ 2 * budget 0
      have w := (S _ m).wronskian (neg_neg (1 : ℝ) ▸ (S' _ m).mirror) (-(I * gam))
      --> w : f E1 (-(I * ↑gam)) * -g' E1 (- -(I * ↑gam)) - g E1 (-(I * ↑gam)) * f' E1 (- -(I * ↑gam)) = f E1 0 * -g' E1 (-0) - g E1 0 * f' E1 (-0)
      refine le_of_eq_of_le (congrArg _ ?_) ((norm_add_le_of_le (norm_mul_le_of_le a1 a4) (norm_mul_le_of_le a2 a3)).trans
        (by unfold Numerics.eta; /-> ⊢ 2 * G0 * (2 * budget 0) + 2 * budget 0 * (2 * G0) ≤ 8 * budget 0 * G0 -/ linarith))
      --> ⊢ f E1 0 * g' E1 0 + g E1 0 * f' E1 0 = f E1 (-(↑1 * I * ↑gam)) * (g' E1 (-(↑(-1) * I * ↑gam)) - ev nT (ck 0 4) tt / ev nT (ck 0 3) tt * ↑sg * (↑(-1) * I) * f' E1 (-(↑(-1) * I * ↑gam))) + (g E1 (-(↑1 * I * ↑gam)) - ev nT (ck 0 4) tt / ev nT (ck 0 3) tt * ↑sg * (↑1 * I) * f E1 (-(↑1 * I * ↑gam))) * f' E1 (-(↑(-1) * I * ↑gam))
      simp only [ofReal_neg, ofReal_one, neg_mul, one_mul, neg_neg, neg_zero] at w ⊢
      --> w : f E1 (-(I * ↑gam)) * -g' E1 (I * ↑gam) - g E1 (-(I * ↑gam)) * f' E1 (I * ↑gam) = f E1 0 * -g' E1 0 - g E1 0 * f' E1 0
      --> ⊢ f E1 0 * g' E1 0 + g E1 0 * f' E1 0 = f E1 (-(I * ↑gam)) * (g' E1 (I * ↑gam) - … * -I * f' E1 (I * ↑gam)) + (g E1 (-(I * ↑gam)) - … * I * f E1 (-(I * ↑gam))) * f' E1 (I * ↑gam)
      linear_combination w) hη e2 (by
      --> ⊢ 4 * slope0 * rr ≤ ‖f (E1 - ↑rr) 0 * g' (E1 - ↑rr) 0 + g (E1 - ↑rr) 0 * f' (E1 - ↑rr) 0‖
      have m := mem _ e2.le
      --> m : E1 - ↑rr ∈ ball E1 RR
      have := global H (S _ m) (d _ m) (lo _ m) (S' _ m) (d' _ m) (lo' _ m) (hb _ m) (by simpa [E1] using r0.le) (by simpa [E1])
      --> this : ‖E1 - ↑rr - E1‖ ≤ epsG + KK * ‖f (E1 - ↑rr) 0 * g' (E1 - ↑rr) 0 + g (E1 - ↑rr) 0 * f' (E1 - ↑rr) 0‖
      rw [e2] at this
      --> this : rr ≤ epsG + KK * ‖f (E1 - ↑rr) 0 * g' (E1 - ↑rr) 0 + g (E1 - ↑rr) 0 * f' (E1 - ↑rr) 0‖
      rw [show 4 * slope0 * rr = rr / 2 / KK by unfold slope0; field_simp; ring, div_le_iff₀ K0]
      --> ⊢ rr / 2 ≤ ‖f (E1 - ↑rr) 0 * g' (E1 - ↑rr) 0 + g (E1 - ↑rr) 0 * f' (E1 - ↑rr) 0‖ * KK
      linarith)
  --> near : ∀ (z : ℂ), ‖z - E1‖ ≤ rr → f z 0 * g' z 0 + g z 0 * f' z 0 = 0 → ‖z - E1‖ ≤ Numerics.eta / slope0
  --> E : ℂ;  hE : ‖E - E1‖ ≤ rr;  F0 : f E 0 * g' E 0 + g E 0 * f' E 0 = 0
  have close : ∀ E, ‖E - E1‖ ≤ rr → f E 0 * g' E 0 + g E 0 * f' E 0 = 0 → |E.re - Er| ≤ δ := fun E h1 h2 =>
    (abs_re_le_norm (E - E1)).trans ((near E h1 h2).trans hδ)
  constructor
  --> ⊢ ∀ (E : ℂ), IsEigenvalue E → Er - δ ≤ E.re
  · have key : ∀ E, Eig E → 0 ≤ E.im → Er - δ ≤ E.re := fun Z e im => by
      --> Z : ℂ;  e : Eig Z;  im : 0 ≤ Z.im  ⊢ Er - δ ≤ Z.re
      rcases le_total Er Z.re with re | re
      --> re : Er ≤ Z.re
      · linarith [(abs_nonneg _).trans (close E hE F0)]
      --> re : Z.re ≤ Er
      have nZ := e.norm_le H re im
      --> nZ : ‖Z‖ ≤ rho
      obtain ⟨a, b, T, da, db, ne⟩ := e
      --> a b : ℂ → ℂ;  T : Sol 1 Z a b;  da : Dec a b;  db : Dec (fun z => a (-z)) fun z => -b (-z)
      --> ne : ¬(a 0 = 0 ∧ b 0 = 0)
      have n0 : 0 < nm (a 0) (b 0) := by
        rw [nm, lt_max_iff, norm_pos_iff, norm_pos_iff]; /-> ⊢ a 0 ≠ 0 ∨ b 0 ≠ 0 -/ exact not_and_or.1 ne
      obtain ⟨c, hc⟩ : ∃ c : ℂ, 1 / 2 ≤ ‖c‖ * nm (a 0) (b 0) :=
        ⟨(nm (a 0) (b 0))⁻¹, by rw [norm_inv, norm_real, Real.norm_of_nonneg n0.le, inv_mul_cancel₀ n0.ne']; /-> ⊢ 1 / 2 ≤ 1 -/ norm_num⟩
      have h1 := global H (T.smul c) (da.smul c) (by rwa [nm_mul]) (T.mirror.smul c) (db.smul c)
        (by rw [nm_mul]; simpa [nm] using hc) nZ re im
      --> h1 : ‖Z - E1‖ ≤ epsG + KK * ‖c * a 0 * (c * -b (-0)) + c * b 0 * (c * a (-0))‖
      rw [neg_zero, show c * a 0 * (c * -b 0) + c * b 0 * (c * a 0) = 0 by ring, norm_zero] at h1
      --> h1 : ‖Z - E1‖ ≤ epsG + KK * 0
      have h1 : ‖Z - E1‖ ≤ rr := by linarith
      have m := mem _ h1
      --> m : Z ∈ ball E1 RR
      have w1 := (pair_integral H abs_one T (S _ m) da (d _ m) nZ nZ (le_max_left _ _) (le_max_right _ _)).1
      --> w1 : a 0 * g Z 0 - b 0 * f Z 0 = (Z - Z) * ∫ (x : ℝ) in Set.Ioi 0, a ↑x * f Z ↑x
      have w2 := (pair_integral H m1 T.mirror (S' _ m) db (d' _ m) nZ nZ (le_max_left _ _) (le_max_right _ _)).1
      --> w2 : a (-0) * g' Z 0 - -b (-0) * f' Z 0 = (Z - Z) * ∫ (x : ℝ) in Set.Ioi 0, a (-↑x) * f' Z ↑x
      rw [sub_self, zero_mul] at w1 w2
      --> w1 : a 0 * g Z 0 - b 0 * f Z 0 = 0;  w2 : a (-0) * g' Z 0 - -b (-0) * f' Z 0 = 0
      rw [neg_zero] at w2
      --> w2 : a 0 * g' Z 0 - -b 0 * f' Z 0 = 0
      have := close Z h1 (by
        --> ⊢ f Z 0 * g' Z 0 + g Z 0 * f' Z 0 = 0
        by_contra nz
        --> nz : ¬f Z 0 * g' Z 0 + g Z 0 * f' Z 0 = 0  ⊢ False
        exact ne ⟨mul_left_cancel₀ nz (by linear_combination f Z 0 * w2 + f' Z 0 * w1),
          mul_left_cancel₀ nz (by linear_combination g Z 0 * w2 - g' Z 0 * w1)⟩)
      --> this : |Z.re - Er| ≤ δ
      linarith [abs_le.1 this]
    intro Z hZ
    --> Z : ℂ;  hZ : IsEigenvalue Z  ⊢ Er - δ ≤ Z.re
    obtain ⟨e, e'⟩ := eig_of_isEigenvalue hZ
    --> e : Eig Z;  e' : Eig ((starRingEnd ℂ) Z)
    rcases le_total 0 Z.im with im | im
    --> im : 0 ≤ Z.im
    · exact key Z e im
    --> im : Z.im ≤ 0
    · exact key (starRingEnd ℂ Z) e' (by simpa)
  --> ⊢ ∃ E, IsEigenvalue E ∧ E.re ≤ Er + δ
  · have m := mem _ hE
    --> m : E ∈ ball E1 RR
    refine ⟨E, Eig.isEigenvalue ⟨f E, g E, S E m, d E m, ?_, fun z => ?_⟩, by linarith [abs_le.1 (close E hE F0)]⟩
    --> ⊢ Dec (fun z => f E (-z)) fun z => -g E (-z)
    · obtain ⟨c, c1, c2⟩ : ∃ c : ℂ, f E 0 = c * f' E 0 ∧ -g E 0 = c * g' E 0 := by
        by_cases z : f' E 0 = 0
        --> z : f' E 0 = 0
        · have z' : g' E 0 ≠ 0 := fun z' => by have := lo' E m; /-> z' : g' E 0 = 0;  this : 1 / 2 ≤ nm (f' E 0) (g' E 0)  ⊢ False -/ norm_num [nm, z, z'] at this
          exact ⟨-g E 0 / g' E 0, by field_simp; linear_combination F0, by field_simp⟩
        --> z : ¬f' E 0 = 0
        · exact ⟨f E 0 / f' E 0, by field_simp, by field_simp; /-> ⊢ -(g E 0 * f' E 0) = f E 0 * g' E 0 -/ linear_combination -F0⟩
      have x1 := (S E m).mirror.real.expand
      --> x1 : ∀ (x : ℝ), f E (-↑x) = f E (-↑0) * ser (cf (-1) 1 0 E) ↑x + -g E (-↑0) * ser (cf (-1) 0 1 E) ↑x ∧ -g E (-↑x) = f E (-↑0) * ser (der (cf (-1) 1 0 E)) ↑x + -g E (-↑0) * ser (der (cf (-1) 0 1 E)) ↑x
      have x2 := ((S' E m).smul c).real.expand
      --> x2 : ∀ (x : ℝ), c * f' E ↑x = c * f' E ↑0 * ser (cf (-1) 1 0 E) ↑x + c * g' E ↑0 * ser (cf (-1) 0 1 E) ↑x ∧ c * g' E ↑x = c * f' E ↑0 * ser (der (cf (-1) 1 0 E)) ↑x + c * g' E ↑0 * ser (der (cf (-1) 0 1 E)) ↑x
      simp only [ofReal_zero, neg_zero, c1, c2] at x1 x2
      --> x2 : ∀ (x : ℝ), c * f' E ↑x = c * f' E 0 * ser (cf (-1) 1 0 E) ↑x + c * g' E 0 * ser (cf (-1) 0 1 E) ↑x ∧ c * g' E ↑x = c * f' E 0 * ser (der (cf (-1) 1 0 E)) ↑x + c * g' E 0 * ser (der (cf (-1) 0 1 E)) ↑x
      --> x1 : ∀ (x : ℝ), f E (-↑x) = c * f' E 0 * ser (cf (-1) 1 0 E) ↑x + c * g' E 0 * ser (cf (-1) 0 1 E) ↑x ∧ -g E (-↑x) = c * f' E 0 * ser (der (cf (-1) 1 0 E)) ↑x + c * g' E 0 * ser (der (cf (-1) 0 1 E)) ↑x
      have l := ((d' E m).smul c).real
      --> l : Filter.Tendsto (fun x => c * f' E ↑x) Filter.atTop (nhds 0) ∧ Filter.Tendsto (fun x => c * g' E ↑x) Filter.atTop (nhds 0)
      exact (S E m).mirror.dec_of_tendsto m1 (l.1.congr fun x => (x2 x).1.trans (x1 x).1.symm)
        (l.2.congr fun x => (x2 x).2.trans (x1 x).2.symm)
    --> z : f E 0 = 0 ∧ g E 0 = 0  ⊢ False
    · have := lo E m; /-> this : 1 / 2 ≤ nm (f E 0) (g E 0) -/ norm_num [nm, z] at this

/-! The decimal bounds. -/

def whole (f : ℕ → ℕ) (B n : ℕ) : ℕ := Nat.rec 0 (fun c r => (r + f c) * B) n

lemma whole_eq (f : ℕ → ℕ) (w n : ℕ) : ∑ c ∈ range n, (f c : ℝ) / (2 ^ w) ^ c = whole f (2 ^ w) n / (2 ^ w) ^ n := by
  induction n with
  --> ⊢ ∑ c ∈ range 0, ↑(f c) / (2 ^ w) ^ c = ↑(whole f (2 ^ w) 0) / (2 ^ w) ^ 0
  | zero => simp [whole]
  | succ n ih =>
    --> ih : ∑ c ∈ range n, ↑(f c) / (2 ^ w) ^ c = ↑(whole f (2 ^ w) n) / (2 ^ w) ^ n
    --> ⊢ ∑ c ∈ range (n + 1), ↑(f c) / (2 ^ w) ^ c = ↑(whole f (2 ^ w) (n + 1)) / (2 ^ w) ^ (n + 1)
    rw [sum_range_succ, ih, show whole f (2 ^ w) (n + 1) = (whole f (2 ^ w) n + f n) * 2 ^ w from rfl, pow_succ]
    --> ⊢ ↑(whole f (2 ^ w) n) / (2 ^ w) ^ n + ↑(f n) / (2 ^ w) ^ n = ↑((whole f (2 ^ w) n + f n) * 2 ^ w) / ((2 ^ w) ^ n * 2 ^ w)
    push_cast; /-> ⊢ … = (↑(whole f (2 ^ w) n) + ↑(f n)) * 2 ^ w / ((2 ^ w) ^ n * 2 ^ w) -/ field_simp

def brackets (W B D lo e hi e' : ℕ) : Bool :=
  Nat.ble ((lo * D + 10 ^ e) * B) (W * (10 ^ e * D)) && Nat.ble ((W * D + B) * 10 ^ e' + 1) (hi * (B * D))

lemma brackets_real {W w n d lo e hi e' : ℕ} (h : brackets W ((2 ^ w) ^ n) (2 ^ d) lo e hi e' = true) :
    (OfScientific.ofScientific lo true e : ℝ) + 1 / 2 ^ d ≤ W / (2 ^ w) ^ n ∧
    W / (2 ^ w) ^ n + 1 / 2 ^ d < (OfScientific.ofScientific hi true e' : ℝ) := by
  have sci : ∀ m e : ℕ, (OfScientific.ofScientific m true e : ℝ) = m / 10 ^ e := fun m e => by
    --> h : brackets W ((2 ^ w) ^ n) (2 ^ d) lo e✝ hi e' = true;  m : ℕ
    --> ⊢ OfScientific.ofScientific m true e = ↑m / 10 ^ e
    rw [← Rat.cast_ofScientific, ← Rat.ofScientific_eq_ofScientific, Rat.ofScientific_true_def, Rat.mkRat_eq_div]; simp; /-> ⊢ ↑(OfNat.ofNat m) / 10 ^ OfNat.ofNat e = ↑m / 10 ^ e -/ rfl
  simp only [brackets, Bool.and_eq_true, Nat.ble_eq, Nat.add_one_le_iff] at h
  --> h : (lo * 2 ^ d + 10 ^ e) * (2 ^ w) ^ n ≤ W * (10 ^ e * 2 ^ d) ∧ (W * 2 ^ d + (2 ^ w) ^ n) * 10 ^ e' < hi * ((2 ^ w) ^ n * 2 ^ d)
  rw [sci, sci, div_add_div, div_add_div, div_le_div_iff₀, div_lt_div_iff₀, mul_one, mul_one]
  --> ⊢ (↑lo * 2 ^ d + 10 ^ e) * (2 ^ w) ^ n ≤ ↑W * (10 ^ e * 2 ^ d) ∧ (↑W * 2 ^ d + (2 ^ w) ^ n) * 10 ^ e' < ↑hi * ((2 ^ w) ^ n * 2 ^ d)
  · exact_mod_cast h
  --> ⊢ 0 < (2 ^ w) ^ n * 2 ^ d
  all_goals positivity

theorem conclusion (f : ℕ → ℕ) (hf : ∀ c, lit c = f c) {lo e hi e' : ℕ}
    (h : brackets (whole f (2 ^ wbits) nL) ((2 ^ wbits) ^ nL) (2 ^ dbits) lo e hi e' = true) (H : Facts) :
    Claim (OfScientific.ofScientific lo true e) ∧ ¬Claim (OfScientific.ofScientific hi true e') := by
  have eE : Er = ∑ c ∈ range nL, (f c : ℝ) / (2 ^ wbits) ^ c := by
    rw [Er, nT, sum_pairs]
    --> ⊢ ∑ u ∈ range nL, ∑ c ∈ range per, ech (u * per + c) * tp (u * per + c) 0 = …
    exact sum_congr rfl fun c hc => hf c ▸ H.2.1 c (mem_range.1 hc)
  obtain ⟨h1, h2⟩ := brackets_real h
  --> h1 : OfScientific.ofScientific lo true e + 1 / 2 ^ dbits ≤ ↑(whole f (2 ^ wbits) nL) / (2 ^ wbits) ^ nL
  --> h2 : ↑(whole f (2 ^ wbits) nL) / (2 ^ wbits) ^ nL + 1 / 2 ^ dbits < OfScientific.ofScientific hi true e'
  rw [← whole_eq, ← eE] at h1 h2
  --> h1 : OfScientific.ofScientific lo true e + 1 / 2 ^ dbits ≤ Er
  --> h2 : Er + 1 / 2 ^ dbits < OfScientific.ofScientific hi true e'
  obtain ⟨all, E, hE, le⟩ := enclosure H
  --> all : ∀ (E : ℂ), IsEigenvalue E → Er - 1 / 2 ^ dbits ≤ E.re;  E : ℂ;  hE : IsEigenvalue E
  --> le : E.re ≤ Er + 1 / 2 ^ dbits
  exact ⟨fun Z hZ => (le_sub_iff_add_le.2 h1).trans (all Z hZ), fun c => ((c E hE).trans le).not_gt h2⟩

end PT
end

noncomputable def PT.digit (c : ℕ) : ℕ :=
  (if c < 149 then (if c < 74 then (if c < 37 then (if c < 18 then (if c < 9 then (if c < 4 then (… (a table of numbers)

set_option linter.unusedSimpArgs false in
theorem PT.digit_eq (c : ℕ) : Numerics.lit c = PT.digit c := by
  simp only [Numerics.lit, PT.digit, Nat.cast_ite, Nat.cast_ofNat, Nat.cast_zero, Nat.cast_one]

theorem main : Facts → Claim (0.699959920798673661972446…(518403 characters)) ∧ ¬Claim (0.699959920798673661972446…(518403 characters)) :=
  PT.conclusion PT.digit PT.digit_eq (by decide +kernel)
```
